# Density response of NaH₈⁺: bounds proved in Lean

## Problem

I want rigorous lower and upper bounds on the density response of the complex Na⁺·(H₂)₄, at the wave number q = 1.8 per bohr and the imaginary frequency iω, with ω = 7.5 hartree. It is 2 Σₙ |⟨n|A|0⟩|² (Eₙ − E₀) / ((Eₙ − E₀)² + ω²), in inverse hartree, where A is the sum of exp(iqx) over the electrons. The sum runs over all the excited states and the continuum. If the ground state is degenerate, take the least value that it allows. The Hamiltonian is the nonrelativistic Coulomb one, with fixed point nuclei. The Lean file below gives their positions in bohr.

## Result

The exact value is between 0.069492 and 1.0366521. The bounds differ by 93% of the upper one.

## The claim in Lean 4

```lean
import Mathlib

open MeasureTheory

abbrev Space := EuclideanSpace ℝ (Fin 3)

/-- `N` quantum particles: their masses, their potential energy, and a condition on their wave function. -/
structure Particles (N : ℕ) where
  mass : Fin N → ℝ
  potential : (Fin N → Space) → ℝ
  Allowed : ((Fin N → Space) → ℝ) → Prop

def Particles.IsState {N : ℕ} (S : Particles N) (ψ : (Fin N → Space) → ℝ) : Prop :=
  ContDiff ℝ (⊤ : ℕ∞) ψ ∧ HasCompactSupport ψ ∧ S.Allowed ψ ∧ ∫ x, ψ x ^ 2 = 1

noncomputable def kinetic {N : ℕ} (mass : Fin N → ℝ) (ψ : (Fin N → Space) → ℝ)
    (x : Fin N → Space) : ℝ :=
  ∑ i, ∑ k, fderiv ℝ ψ x (Pi.single i (EuclideanSpace.single k 1)) ^ 2 / (2 * mass i)

noncomputable def Particles.energy {N : ℕ} (S : Particles N) (ψ : (Fin N → Space) → ℝ) : ℝ :=
  ∫ x, (kinetic S.mass ψ x + S.potential x * ψ x ^ 2)

noncomputable def Particles.groundEnergy {N : ℕ} (S : Particles N) : ℝ :=
  sInf (S.energy '' {ψ | S.IsState ψ})

/-- The Pauli principle for electrons, of which the first `up` have spin up and the rest spin down. -/
def Pauli {N : ℕ} (up : ℕ) (ψ : (Fin N → Space) → ℝ) : Prop :=
  ∀ i j : Fin N, i ≠ j → (i.val < up ↔ j.val < up) → ∀ x, ψ (x ∘ Equiv.swap i j) = -ψ x

/-- The Coulomb energy of electrons at `x`, among nuclei given as (charge, position). -/
noncomputable def coulomb {N : ℕ} (nuclei : List (ℝ × Space)) (x : Fin N → Space) : ℝ :=
  ∑ i, ((∑ j ∈ Finset.Iio i, 1 / ‖x i - x j‖) - (nuclei.map fun n => n.1 / ‖x i - n.2‖).sum)

/-- The Coulomb repulsion of the nuclei, with each pair counted once. -/
noncomputable def nuclearRepulsion : List (ℝ × Space) → ℝ
  | [] => 0
  | n :: rest => (rest.map fun m => n.1 * m.1 / ‖n.2 - m.2‖).sum + nuclearRepulsion rest

/-- `N` electrons, `up` of them with spin up, among fixed nuclei. -/
noncomputable def molecule (N up : ℕ) (nuclei : List (ℝ × Space)) : Particles N where
  mass _ := 1
  potential x := coulomb nuclei x + nuclearRepulsion nuclei
  Allowed := Pauli up

/-- The same particles, with a further condition on their wave function. -/
def Particles.restrict {N : ℕ} (S : Particles N) (P : ((Fin N → Space) → ℝ) → Prop) : Particles N :=
  { S with Allowed := fun ψ => S.Allowed ψ ∧ P ψ }

/-- The same particles, with `V` added to their potential energy. -/
def Particles.perturb {N : ℕ} (S : Particles N) (V : (Fin N → Space) → ℝ) : Particles N :=
  { S with potential := fun x => S.potential x + V x }

/-- The energy levels, by the min-max principle. They are counted from 0, with multiplicity. -/
noncomputable def Particles.level {N : ℕ} (S : Particles N) (k : ℕ) : ℝ :=
  sInf {E | ∃ ψ : Fin (k + 1) → (Fin N → Space) → ℝ, ∀ c : Fin (k + 1) → ℝ, ∑ a, c a ^ 2 = 1 →
    S.IsState (∑ a, c a • ψ a) ∧ S.energy (∑ a, c a • ψ a) ≤ E}

noncomputable def mean {N : ℕ} (f ψ : (Fin N → Space) → ℝ) : ℝ :=
  ∫ x, f x * ψ x ^ 2

/-- The value of `A` in the ground state, or its least value if there are several: the lower limit of
`A ψ` as the energy of `ψ` tends to the lowest. -/
noncomputable def Particles.groundValue {N : ℕ} (S : Particles N) (A : ((Fin N → Space) → ℝ) → ℝ) : ℝ :=
  sSup {a | ∃ ε > 0, ∀ ψ, S.IsState ψ → S.energy ψ ≤ S.groundEnergy + ε → a ≤ A ψ}

/-- `⟨g| (H - E₀ + s)⁻¹ |g⟩` for `s > 0`, by its variational principle. -/
noncomputable def Particles.resolvent {N : ℕ} (S : Particles N) (s : ℝ)
    (g : (Fin N → Space) → ℝ) : ℝ :=
  sSup ((fun φ => (∫ x, g x * φ x) ^ 2 / (S.energy φ - S.groundEnergy + s)) '' {φ | S.IsState φ})

/-- `⟨g| 2Δ / (Δ² + ω²) |g⟩`, where `Δ = H - E₀`. It is the infimum over `s > 0` of
`⟨g| 2 / (Δ + ω² / (Δ + s)) |g⟩`, which has the same variational principle. -/
noncomputable def Particles.response {N : ℕ} (S : Particles N) (ω : ℝ)
    (g : (Fin N → Space) → ℝ) : ℝ :=
  ⨅ s : Set.Ioi (0 : ℝ), sSup ((fun φ =>
    2 * (∫ x, g x * φ x) ^ 2 / (S.energy φ - S.groundEnergy + ω ^ 2 * S.resolvent s φ)) ''
    {φ | S.IsState φ})

noncomputable def nuclei : List (ℝ × Space) :=
  [(11, !₂[-0.253, -0.055, -0.024]), (1, !₂[6.357, 0.41, -0.094]), (1, !₂[4.814, 0.307, -0.037]),
   (1, !₂[-0.954, -3.355, 3.623]), (1, !₂[-1.37, -4.351, 4.724]), (1, !₂[-1.367, 4.623, 1.27]),
   (1, !₂[-1.904, 6.013, 1.666]), (1, !₂[-1.64, -1.757, -6.133]), (1, !₂[-1.156, -1.281, -4.749])]

noncomputable def system : Particles 18 :=
  molecule 18 9 nuclei

noncomputable def quantity : ℝ :=
  system.groundValue fun ψ =>
    system.response 7.5 (fun x => (∑ i, Real.cos (1.8 * x i 0)) * ψ x) +
    system.response 7.5 (fun x => (∑ i, Real.sin (1.8 * x i 0)) * ψ x)

def Claim (bound : ℝ) : Prop :=
  bound ≤ quantity
```

## Numerical facts

These assertions were checked in ball arithmetic. The proof assumes them, as the proposition `Facts` about exact real numbers, with their definitions in the namespace `Numerics`. A body of `...` stands for an array in the certificate.

```python
# Left out here: 81 repetitive lines, which define qm_choices, qm_swap, qm_perms, qm_perm, qm_perm_sign, qm_gauss_derivative, qm_gauss_coefficient, qm_boys_down, qm_hermite_coulomb, qm_expansion, qm_product, qm_overlap and more.

def tk(a: Nat) -> Real: ...
def tc(a: Nat) -> Real: ...
def Gb(m: Nat, d: Nat, x: Real, y: Real) -> Real:
    return (0 if d == 0 else factorial(m + 40) * y**40) if x < 0.0001 else ((1 / y)**m * exp(-(1 / x)) if d == 0 else (1 / x)**m * exp(-(1 / y)))
def GB(i: Nat, m: Nat, d: Nat, x: Real, y: Real) -> Real:
    return Gb(m, d, x, y) if i == 0 else GB(i - 1, m + 2, d, x, y) - m * GB(i - 1, m + 1, 1 - d, x, y)
tN = sum(tc(a) * exp(-(1 / (tk(a) * 3.42**2))) for a in range(6))
def eu0(x0: Real, x1: Real, x2: Real, x3: Real, x4: Real, x5: Real) -> Real:
    return real(0) - 96 * x0 * x0 * x0 * x3 * x5 - 80 * x0 * x0 * x0 * x4 * x4 - 77.76 * x0 * x0 * x2 * x4 - 48 * x0 * x0 * x2 * x5 - 38.88 * x0 * x0 * x3 * x3 - 720 * x0 * x0 * x3 * x4 + 38.88 * x0 * x1 * x4 + 256.4928 * x0 * x2 * x2 - 427.68 * x0 * x2 * x3 - 240 * x0 * x2 * x4 - 540 * x0 * x3 * x3 + 190.753056 * x1 * x1 - 62.9856 * x1 * x2 + 97.2 * x1 * x3 - 145.8 * x2 * x2 - 180 * x2 * x3
def au0(x0: Real, x1: Real, x2: Real, x3: Real, x4: Real, x5: Real) -> Real:
    return real(0) + 96 * x0 * x0 * x0 * x3 * x5 + 80 * x0 * x0 * x0 * x4 * x4 + 77.76 * x0 * x0 * x2 * x4 + 48 * x0 * x0 * x2 * x5 + 38.88 * x0 * x0 * x3 * x3 + 720 * x0 * x0 * x3 * x4 + 38.88 * x0 * x1 * x4 + 256.4928 * x0 * x2 * x2 + 427.68 * x0 * x2 * x3 + 240 * x0 * x2 * x4 + 540 * x0 * x3 * x3 + 190.753056 * x1 * x1 + 62.9856 * x1 * x2 + 97.2 * x1 * x3 + 145.8 * x2 * x2 + 180 * x2 * x3
def eu1(x0: Real, x1: Real, x2: Real, x3: Real, x4: Real, x5: Real) -> Real:
    return real(0) - 96 * x0 * x0 * x0 * x3 * x5 - 80 * x0 * x0 * x0 * x4 * x4 + 77.76 * x0 * x0 * x1 * x5 - 233.28 * x0 * x0 * x2 * x4 - 48 * x0 * x0 * x2 * x5 - 116.64 * x0 * x0 * x3 * x3 - 720 * x0 * x0 * x3 * x4 - 125.9712 * x0 * x1 * x3 + 311.04 * x0 * x1 * x4 + 256.4928 * x0 * x2 * x2 - 699.84 * x0 * x2 * x3 - 240 * x0 * x2 * x4 - 540 * x0 * x3 * x3 + 190.753056 * x1 * x1 - 62.9856 * x1 * x2 + 97.2 * x1 * x3 - 145.8 * x2 * x2 - 180 * x2 * x3
def au1(x0: Real, x1: Real, x2: Real, x3: Real, x4: Real, x5: Real) -> Real:
    return real(0) + 96 * x0 * x0 * x0 * x3 * x5 + 80 * x0 * x0 * x0 * x4 * x4 + 77.76 * x0 * x0 * x1 * x5 + 233.28 * x0 * x0 * x2 * x4 + 48 * x0 * x0 * x2 * x5 + 116.64 * x0 * x0 * x3 * x3 + 720 * x0 * x0 * x3 * x4 + 125.9712 * x0 * x1 * x3 + 311.04 * x0 * x1 * x4 + 256.4928 * x0 * x2 * x2 + 699.84 * x0 * x2 * x3 + 240 * x0 * x2 * x4 + 540 * x0 * x3 * x3 + 190.753056 * x1 * x1 + 62.9856 * x1 * x2 + 97.2 * x1 * x3 + 145.8 * x2 * x2 + 180 * x2 * x3
def eka(x0: Real, x1: Real, x2: Real, x3: Real, x4: Real, x5: Real) -> Real:
    return real(0) + 16 * x0 * x0 * x3 * x3 - 12.96 * x0 * x1 * x3 + 25.92 * x0 * x2 * x2 + 16 * x0 * x2 * x3
def aka(x0: Real, x1: Real, x2: Real, x3: Real, x4: Real, x5: Real) -> Real:
    return real(0) + 16 * x0 * x0 * x3 * x3 + 12.96 * x0 * x1 * x3 + 25.92 * x0 * x2 * x2 + 16 * x0 * x2 * x3
def ekb(x0: Real, x1: Real, x2: Real, x3: Real, x4: Real, x5: Real) -> Real:
    return real(0) - 12.96 * x0 * x1 * x3 + 25.92 * x0 * x2 * x2 + 10.4976 * x1 * x1 - 12.96 * x1 * x2
def akb(x0: Real, x1: Real, x2: Real, x3: Real, x4: Real, x5: Real) -> Real:
    return real(0) + 12.96 * x0 * x1 * x3 + 25.92 * x0 * x2 * x2 + 10.4976 * x1 * x1 + 12.96 * x1 * x2
def ekc(x0: Real, x1: Real, x2: Real, x3: Real, x4: Real, x5: Real) -> Real:
    return real(0) + 12.96 * x0 * x1 * x3 - 12.96 * x0 * x2 * x2
def akc(x0: Real, x1: Real, x2: Real, x3: Real, x4: Real, x5: Real) -> Real:
    return real(0) + 12.96 * x0 * x1 * x3 + 12.96 * x0 * x2 * x2
def ekd(x0: Real, x1: Real, x2: Real, x3: Real, x4: Real, x5: Real) -> Real:
    return real(0) + 4 * x2 * x2
def akd(x0: Real, x1: Real, x2: Real, x3: Real, x4: Real, x5: Real) -> Real:
    return real(0) + 4 * x2 * x2
def emm(x0: Real, x1: Real, x2: Real, x3: Real, x4: Real, x5: Real) -> Real:
    return real(0) + 4 * x0 * x2 * x2 + 3.24 * x1 * x1
def amm(x0: Real, x1: Real, x2: Real, x3: Real, x4: Real, x5: Real) -> Real:
    return real(0) + 4 * x0 * x2 * x2 + 3.24 * x1 * x1
def ena(x0: Real, x1: Real, x2: Real, x3: Real, x4: Real, x5: Real) -> Real:
    return real(0) - 8 * x0 * x2 * x2 + 3.24 * x1 * x1
def ana(x0: Real, x1: Real, x2: Real, x3: Real, x4: Real, x5: Real) -> Real:
    return real(0) + 8 * x0 * x2 * x2 + 3.24 * x1 * x1
def tcheck(u: Real, v: Real, K: Real, A: Real, N: Real) -> Real:
    @table(5, 6, 2)
    def g(i: Nat, a: Nat, d: Nat) -> Real:
        return GB(i, 0, d, tk(a) * (3.42**2 - v), tk(a) * (3.42**2 - u))
    @table(6)
    def m(i: Nat) -> Real:
        return (u + v) / 2 if i == 0 else (1 if i == 1 else 0) - sum(tc(a) / tN * (-tk(a))**(i - 1) * ((g(i - 1, a, 0) + g(i - 1, a, 1)) / 2) for a in range(6))
    @table(6)
    def r(i: Nat) -> Real:
        return (v - u) / 2 if i == 0 else sum(abs(tc(a) / tN * (-tk(a))**(i - 1)) * ((g(i - 1, a, 1) - g(i - 1, a, 0)) / 2) for a in range(6))
    bu0 = eu0(m(0), m(1), m(2), m(3), m(4), m(5)) + (au0(abs(m(0)) + r(0), abs(m(1)) + r(1), abs(m(2)) + r(2), abs(m(3)) + r(3), abs(m(4)) + r(4), abs(m(5)) + r(5)) - au0(abs(m(0)), abs(m(1)), abs(m(2)), abs(m(3)), abs(m(4)), abs(m(5))))
    bu1 = eu1(m(0), m(1), m(2), m(3), m(4), m(5)) + (au1(abs(m(0)) + r(0), abs(m(1)) + r(1), abs(m(2)) + r(2), abs(m(3)) + r(3), abs(m(4)) + r(4), abs(m(5)) + r(5)) - au1(abs(m(0)), abs(m(1)), abs(m(2)), abs(m(3)), abs(m(4)), abs(m(5))))
    bka = eka(m(0), m(1), m(2), m(3), m(4), m(5)) + (aka(abs(m(0)) + r(0), abs(m(1)) + r(1), abs(m(2)) + r(2), abs(m(3)) + r(3), abs(m(4)) + r(4), abs(m(5)) + r(5)) - aka(abs(m(0)), abs(m(1)), abs(m(2)), abs(m(3)), abs(m(4)), abs(m(5))))
    bkb = ekb(m(0), m(1), m(2), m(3), m(4), m(5)) + (akb(abs(m(0)) + r(0), abs(m(1)) + r(1), abs(m(2)) + r(2), abs(m(3)) + r(3), abs(m(4)) + r(4), abs(m(5)) + r(5)) - akb(abs(m(0)), abs(m(1)), abs(m(2)), abs(m(3)), abs(m(4)), abs(m(5))))
    bkc = ekc(m(0), m(1), m(2), m(3), m(4), m(5)) + (akc(abs(m(0)) + r(0), abs(m(1)) + r(1), abs(m(2)) + r(2), abs(m(3)) + r(3), abs(m(4)) + r(4), abs(m(5)) + r(5)) - akc(abs(m(0)), abs(m(1)), abs(m(2)), abs(m(3)), abs(m(4)), abs(m(5))))
    bkd = ekd(m(0), m(1), m(2), m(3), m(4), m(5)) + (akd(abs(m(0)) + r(0), abs(m(1)) + r(1), abs(m(2)) + r(2), abs(m(3)) + r(3), abs(m(4)) + r(4), abs(m(5)) + r(5)) - akd(abs(m(0)), abs(m(1)), abs(m(2)), abs(m(3)), abs(m(4)), abs(m(5))))
    bmm = emm(m(0), m(1), m(2), m(3), m(4), m(5)) + (amm(abs(m(0)) + r(0), abs(m(1)) + r(1), abs(m(2)) + r(2), abs(m(3)) + r(3), abs(m(4)) + r(4), abs(m(5)) + r(5)) - amm(abs(m(0)), abs(m(1)), abs(m(2)), abs(m(3)), abs(m(4)), abs(m(5))))
    bna = ena(m(0), m(1), m(2), m(3), m(4), m(5)) + (ana(abs(m(0)) + r(0), abs(m(1)) + r(1), abs(m(2)) + r(2), abs(m(3)) + r(3), abs(m(4)) + r(4), abs(m(5)) + r(5)) - ana(abs(m(0)), abs(m(1)), abs(m(2)), abs(m(3)), abs(m(4)), abs(m(5))))
    return min(min(K - (bkd + max(0, bka) + max(0, bkb) + max(0, bkc)), 2250 * (m(1) - r(1)) - max(bu0, bu1) - A), min(N - bna, 3.3 - bmm))
assert 0 < tN
assert all(0 < tk(a) for a in range(6))

def nn() -> Nat: ...
def nt() -> Nat: ...
def md(j: Nat) -> Real: ...
def Kd(j: Nat) -> Real: ...
def cd(j: Nat) -> Real: ...
def gd(l: Nat, j: Nat, k: Nat) -> Real: ...
def Pm(l: Nat, j: Nat, a: Nat, b: Nat) -> Real: ...
def rm(j: Nat) -> Real:
    return 3.42 * md(j)
def kw(j: Nat) -> Real:
    return 92.09 - 3 * Kd(j) if j < nn() else 0
def cw(j: Nat) -> Real:
    return cd(j) if j < nn() else 0
def gw(l: Nat, k: Nat, j: Nat) -> Real:
    return gd(l, j, k) if 0 < j and j < nn() and l < 3 else 0
def Mx(l: Nat, j: Nat, e: Nat, a: Nat, b: Nat) -> Real:
    return (kw(j) * rm(j)**2 if b == 3 else Pm(l, e, 0, b) + Pm(l, e, b, 0)) if a == 3 else 0 if b == 3 else (Pm(l, j + 1, a, b) - Pm(l, j, a, b)) / (rm(j + 1) - rm(j)) + ((cw(j) + kw(j) * (real(l) * (real(l) + 1)) if a == 0 else 0) + gw(l, 0, j) * (Pm(l, e, 1, a) + Pm(l, e, a, 1)) + gw(l, 1, j) * (Pm(l, e, 2, a) + Pm(l, e, a, 2)) if b == 0 else 0)
def fcost(l: Nat, k: Nat) -> Real:
    return sum(gw(l, k, j)**2 * (1 / rm(j) - 1 / rm(j + 1)) if 0 < j else 0 for j in range(nn()))
assert 0 < nn() and nn() <= nt() and md(0) == 0 and md(nn()) == 1 and 0 <= cw(0)
assert all(rm(j) < rm(j + 1) for j in range(nt()))
assert all(Kd(j) <= 11.5 for j in range(nn()))
assert all(psd(4, lambda a, b: Mx(l, j + 1, j + 1 + e, a, b)) for j in range(nn() - 1) for l in range(4) for e in range(2))
assert all(0 <= Pm(l, 1, 0, 0) for l in range(4))
assert all(psd(3, lambda a, b: (real(1) if a == b and 0 < a else 0) - Pm(l, nn(), a, b)) for l in range(4))

def Ad(j: Nat) -> Real: ...
def Nd(j: Nat) -> Real: ...
def wd(j: Nat) -> Real: ...
def qs(a: Nat) -> Real: ...
def vs(a: Nat) -> Real: ...
def mu() -> Real: ...
def sof(m: Real, r: Real) -> Real:
    return 2 * m / sqrt(pi) * boys(0, m**2 * r**2)
def zz(j: Nat) -> Real:
    return 1 if j < nn() else 0.954
def onl(j: Nat) -> Real:
    return zz(j) * (sum(min(qs(a) * sof(1 / sqrt(wd(j) + vs(a)), rm(j)), qs(a) * (sof(1 / sqrt(wd(j) + vs(a)), rm(j + 1)) if j < nt() else 0)) for a in range(7)) - zz(j) * sof(1 / sqrt(wd(j) + wd(j)), 0) / 2)
def sm(j: Nat, i: Nat) -> Real:
    return rm(j)**2 + (rm(j + 1)**2 - rm(j)**2) * i / 24
def Bi(j: Nat) -> Real:
    return Ad(j) - mu() + 161.2 * onl(j) - 185.6 * min(2.88, 4 / (4.96 - rm(j + 1)) + 4 / (6.49 - rm(j + 1)))
def Ni(j: Nat) -> Real:
    return 11.5 * rm(j + 1) if j == 0 else max(Nd(j) / rm(j), Nd(j) / rm(j + 1))
onJ = sum(qs(a) * sof(1 / sqrt(vs(a) + vs(b)), 0) * qs(b) for a in range(7) for b in range(7))
LB = 18 * mu() - 2 * sum((2 * real(l) + 1) * sum(fcost(l, k) for k in range(2)) for l in range(3)) - 80.6 * onJ + 184.2 * 186.674
assert all(0 <= tcheck(sm(j, i), sm(j, i + 1), Kd(j), Ad(j), Nd(j)) for j in range(nn()) for i in range(24))
assert all(cd(j) <= min(Bi(j) * rm(j)**2, Bi(j) * rm(j + 1)**2) - 2026.2 * rm(j + 1) - 11 * Ni(j) + 0.0009 for j in range(nn()))
assert all(j < nn() or mu() <= 2059.24 - 2026.2 / rm(j) - 11 * (3.24 / rm(j)**3) + 161.2 * onl(j) - (2.29 * 185.6 + 454 if rm(j) < 8.17 else 2.88 * 185.6) for j in range(nt() + 1))
assert all(0 < wd(j) for j in range(nt() + 1))
assert all(0 < vs(a) for a in range(7))

def ha(p: Nat) -> Real: ...
def hX(p: Nat, k: Nat) -> Real: ...
def hC(i: Nat, p: Nat) -> Real: ...
def nZ(a: Nat) -> Real:
    return real(11) if a == 0 else real(1)
def nX(a: Nat, k: Nat) -> Real:
    return (real(-0.253) if k == 0 else real(-0.055) if k == 1 else real(-0.024)) if a == 0 else (real(6.357) if k == 0 else real(0.41) if k == 1 else real(-0.094)) if a == 1 else (real(4.814) if k == 0 else real(0.307) if k == 1 else real(-0.037)) if a == 2 else (real(-0.954) if k == 0 else real(-3.355) if k == 1 else real(3.623)) if a == 3 else (real(-1.37) if k == 0 else real(-4.351) if k == 1 else real(4.724)) if a == 4 else (real(-1.367) if k == 0 else real(4.623) if k == 1 else real(1.27)) if a == 5 else (real(-1.904) if k == 0 else real(6.013) if k == 1 else real(1.666)) if a == 6 else (real(-1.64) if k == 0 else real(-1.757) if k == 1 else real(-6.133)) if a == 7 else (real(-1.156) if k == 0 else real(-1.281) if k == 1 else real(-4.749)) if a == 8 else 0
@table(47, 47)
def hS(p: Nat, q: Nat) -> Real:
    return prod(qm_overlap(ha(p), hX(p, k), 0, ha(q), hX(q, k), 0) for k in range(3))
@table(47, 47)
def hE(p: Nat, q: Nat) -> Real:
    return prod(qm_product(ha(p), hX(p, k), 0, ha(q), hX(q, k), 0, 0) for k in range(3))
@table(47, 47, 3)
def hP(p: Nat, q: Nat, k: Nat) -> Real:
    return (ha(p) * hX(p, k) + ha(q) * hX(q, k)) / (ha(p) + ha(q))
def hH(p: Nat, q: Nat) -> Real:
    return sum(prod(qm_slopes(ha(p), hX(p, j), 0, ha(q), hX(q, j), 0) if j == k else qm_overlap(ha(p), hX(p, j), 0, ha(q), hX(q, j), 0) for j in range(3)) / 2 for k in range(3)) - sum(nZ(a) * (2 * pi / (ha(p) + ha(q)) * (hE(p, q) * boys(0, (ha(p) + ha(q)) * sum((hP(p, q, k) - nX(a, k))**2 for k in range(3))))) for a in range(9))
def hG(p: Nat, q: Nat, r: Nat, s: Nat) -> Real:
    a = ha(p) + ha(q)
    b = ha(r) + ha(s)
    return 2 * pi**2 * sqrt(pi / (a + b)) / (a * b) * (hE(p, q) * (hE(r, s) * boys(0, a * b / (a + b) * sum((hP(p, q, k) - hP(r, s, k))**2 for k in range(3)))))
@table(9, 9)
def hW(i: Nat, j: Nat) -> Real:
    return sum(hC(j, p) * sum(hS(p, q) * hC(i, q) for q in range(47)) for p in range(47)) - sum(hW(k, j) * hW(k, i) / hW(k, k) for k in range(i))
@table(9, 47)
def hU(i: Nat, p: Nat) -> Real:
    return (hC(i, p) - sum(hW(k, i) / sqrt(hW(k, k)) * hU(k, p) for k in range(i))) / sqrt(hW(i, i))
@table(47, 47)
def hD(p: Nat, q: Nat) -> Real:
    return sum(hU(i, p) * hU(i, q) for i in range(9))
assert all(0 < ha(p) for p in range(47))
assert all(0 < hW(i, i) for i in range(9))
assert sum((hD(p, q) + hD(p, q)) * hH(p, q) for p in range(47) for q in range(47)) + sum(((hD(p, q) + hD(p, q)) * (hD(r, s) + hD(r, s)) - hD(p, s) * hD(q, r) - hD(p, s) * hD(q, r)) * hG(p, q, r, s) for p in range(47) for q in range(47) for r in range(47) for s in range(47)) / 2 <= -186.674

assert 0.069492 < 0.00288**2 * show(LB)
```

The certificate's arrays, by value or by size: nn = 95215; nt = 115215; md: 115216; tk: 6; tc = [0.6724264060991828, 5.431752396878238, 107.86647684803316, 6946.543087203364, 3694614.7948671468, -35792389195090.336]; Kd: 95215; Ad: 95215; Nd: 95215; wd: 115216; cd: 95215; qs: 7; vs = [0.01, 0.04, 0.15, 0.5, 1.5, 12.0, 30.0]; mu = 1235.4667961820612; Pm: 4 × 95216 × 3 × 3; gd: 4 × 95215 × 2; ha: 47; hX: 47 × 3; hC: 9 × 47.

The calls to `show` printed:

```text
[8378.207887043815638128691 +/- 7.7e-24]
```

## Proof

Comments that start with `-->` or `/->` are Lean's own output: what is new in the first goal and its hypotheses before the next tactic, apart from very long entries. In them, … is a subterm that hasn't changed since that goal or hypothesis was last shown.

```lean
-- Left out here: 1281 repetitive declarations (Config, unit, unitOf, …, _aux_Proof___macroRules_QM_tacticIsplit__1).
section
noncomputable section
namespace QM
open Filter Topology Finset
macro "pds" "[" l:Lean.Parser.Tactic.simpLemma,* "]" : tactic => `(tactic| simp (disch := fun_prop) only [pd_const, pd_add, pd_sub, pd_neg, pd_mul, pd_div_const, pd_sum, pd_pow, $l,*])
notation "Sm" => ContDiff ℝ (⊤ : ℕ∞)
section
variable {E : Type*} [NormedAddCommGroup E] [NormedSpace ℝ E]
@[fun_prop] theorem sm_pd {f : E → ℝ} (h : Sm f) (v : E) : Sm (pd v f) :=
  (h.fderiv_right (by simp)).clm_apply contDiff_const
@[fun_prop] theorem sm_diff {f : E → ℝ} (h : Sm f) : Differentiable ℝ f := h.differentiable (by simp)
@[fun_prop] theorem sm_diffAt {f : E → ℝ} (h : Sm f) (x) : DifferentiableAt ℝ f x := sm_diff h x
theorem pd_fun (v : E) (f : E → ℝ) : pd v f = fun x => pd v f x := rfl
theorem line_der {f : E → ℝ} (h : Sm f) (x v : E) (t : ℝ) : HasDerivAt (fun t : ℝ => f (x+t•v)) (pd v f (x+t•v)) t := …  -- left out, as it's much like another proof
theorem max_pd {f : E → ℝ} (h : Sm f) (x v : E) (m : ∀ y, f y ≤ f x) : pd v (pd v f) x ≤ 0 := by
  by_contra! c
  --> c : 0 < pd v (pd v f) x  ⊢ False
  have d : deriv (fun t : ℝ => f (x+t•v)) = fun t => pd v f (x+t•v) := funext fun t => (line_der h x v t).deriv
  have e : deriv (deriv (fun t : ℝ => f (x+t•v))) 0 = pd v (pd v f) x := by rw [d, (line_der (sm_pd h v) x v 0).deriv]; /-> ⊢ pd v (pd v f) (x + 0 • v) = pd v (pd v f) x -/ simp
  have M : IsLocalMax (fun t : ℝ => f (x+t•v)) 0 := .of_forall fun t => by simpa using m _
  have N := isLocalMin_of_deriv_deriv_pos (e ▸ c) M.deriv_eq_zero (line_der h x v 0).continuousAt
  --> N : IsLocalMin (fun t => f (x + t • v)) 0
  have K : (fun t : ℝ => f (x+t•v)) =ᶠ[𝓝 0] fun _ => f (x+(0:ℝ)•v) := (M.and N).mono fun t h => le_antisymm h.1 h.2
  --> K : (fun t => f (x + t • v)) =ᶠ[𝓝 0] fun x_1 => f (x + 0 • v)
  rw [K.deriv.deriv_eq] at e; simp at e; /-> e : 0 = pd v (pd v f) x -/ linarith
end
theorem icongr {X} [MeasureSpace X] {f g : X → ℝ} (h : ∀ x, f x = g x) : ∫ x, f x = ∫ x, g x := by simp only [h]
theorem imono {X} [MeasureSpace X] {f g : X → ℝ} (h : ∀ x, f x ≤ g x) (a : Integrable f := by fun_prop) (b : Integrable g := by fun_prop) : ∫ x, f x ≤ ∫ x, g x := integral_mono a b h
theorem sq0 (f : Fn) : 0 ≤ ∫ x, f x^2 := by positivity
variable {ι : Type} {r : ι → ℝ} {F G : ι → Fn} {f g u w : Fn}
structure OO (r : ι → ℝ) (F : ι → Fn) : Prop where
  d : ∀ n, Decays₂ (F n)
  b : ∃ C ≥ 0, ∀ n, ∫ x, F n x^2 ≤ C*r n
theorem OO.of (d : ∀ n, Decays₂ (F n)) (h : ∀ n, ∫ x, F n x^2 ≤ r n) : OO r F := ⟨d,1,by simp,by simpa⟩
theorem OO.eq (h : OO r F) (e : ∀ n x, G n x = F n x) : OO r G := by rwa [funext₂ e]
theorem OO.tr {r'} (h : OO r F) (C : ℝ) (p : 0 ≤ C) (e : ∀ n, r n ≤ C*r' n) : OO r' F := by
  obtain ⟨d,D,q,h⟩ := h
  --> d : ∀ (n : ι), Decays₂ (F n);  D : ℝ;  q : D ≥ 0
  --> h : ∀ (n : ι), ∫ (x : Config 18), F n x ^ 2 ≤ D * r n
  exact ⟨d,D*C,by positivity,fun n => by nlinarith [h n,e n]⟩
theorem OO.le {r'} (h : OO r F) (e : ∀ n, r n ≤ r' n) : OO r' F := h.tr 1 (by simp) (by simpa)
theorem OO.add (h : OO r F) (k : OO r G) : OO r fun n x => F n x+G n x := by
  obtain ⟨d,C,p,h⟩ := h; obtain ⟨e,D,q,k⟩ := k
  --> d : ∀ (n : ι), Decays₂ (F n);  C : ℝ;  p : C ≥ 0
  --> h : ∀ (n : ι), ∫ (x : Config 18), F n x ^ 2 ≤ C * r n;  e : ∀ (n : ι), Decays₂ (G n);  D : ℝ
  --> q : D ≥ 0;  k : ∀ (n : ι), ∫ (x : Config 18), G n x ^ 2 ≤ D * r n
  refine ⟨fun n => (d n).add (e n),2*C+2*D,by positivity,fun n => ?_⟩
  --> n : ι  ⊢ ∫ (x : Config 18), (F n x + G n x) ^ 2 ≤ (2 * C + 2 * D) * r n
  have a := d n; have b := e n
  --> a : Decays₂ (F n);  b : Decays₂ (G n)
  have : ∫ x, (F n x+G n x)^2 ≤ ∫ x, (2*F n x^2+2*G n x^2) := imono fun x => by nlinarith [sq_nonneg (F n x-G n x)]
  isplit at this; /-> this : ∫ (x : Config 18), (F n x + G n x) ^ 2 ≤ (2 * ∫ (a : Config 18), F n a ^ 2) + 2 * ∫ (a : Config 18), G n a ^ 2 -/ linarith [h n,k n]
theorem OO.dom (h : OO r F) (m : ∀ n, Decays₂ (G n)) (D : ℝ) (k : ∀ n, ∀ᵐ x, |G n x| ≤ D*|F n x|) : OO r G := by
  obtain ⟨d,C,p,h⟩ := h
  --> d : ∀ (n : ι), Decays₂ (F n);  C : ℝ;  p : C ≥ 0
  --> h : ∀ (n : ι), ∫ (x : Config 18), F n x ^ 2 ≤ C * r n
  refine ⟨m,D^2*C,by positivity,fun n => ?_⟩
  --> n : ι  ⊢ ∫ (x : Config 18), G n x ^ 2 ≤ D ^ 2 * C * r n
  have a := d n; have b := m n
  --> a : Decays₂ (F n);  b : Decays₂ (G n)
  have : ∫ x, G n x^2 ≤ ∫ x, D^2*F n x^2 := integral_mono_ae (by fun_prop) (by fun_prop) ((k n).mono fun x h => by simpa [mul_pow] using pow_le_pow_left₀ (abs_nonneg _) h 2)
  isplit at this; /-> this : ∫ (x : Config 18), G n x ^ 2 ≤ D ^ 2 * ∫ (a : Config 18), F n a ^ 2 -/ nlinarith [h n,sq_nonneg D]
def Bd {E} [MeasurableSpace E] (f : E → ℝ) := Measurable f ∧ ∃ C, ∀ x, |f x| ≤ C
theorem Bd.slow (h : Bd f) : Slow f := h.2.elim fun C k => .of_bounded h.1 C k
theorem OO.mul (h : OO r F) (b : Bd f) : OO r fun n x => f x*F n x := by
  have s := b.slow
  --> s : Slow f
  obtain ⟨C,k⟩ := b.2
  --> C : ℝ;  k : ∀ (x : Config 18), |f x| ≤ C
  exact h.dom (fun n => by have := h.d n; fun_prop) C fun n => .of_forall fun x => by rw [abs_mul]; gcongr; /-> n : ι;  x : Config 18  ⊢ |f x| ≤ C -/ exact k x
theorem OO.cm (h : OO r F) (c : ℝ) : OO r fun n x => c*F n x := h.mul ⟨measurable_const,_,fun _ => le_rfl⟩
theorem OO.sub (h : OO r F) (k : OO r G) : OO r fun n x => F n x-G n x := (h.add (k.cm (-1))).eq fun _ _ => by ring
theorem OO.zero : OO r fun _ _ => 0 := ⟨fun _ => by fun_prop,0,le_rfl,by simp⟩
theorem OO.sum {κ} (s : Finset κ) {F : κ → ι → Fn} (h : ∀ a ∈ s, OO r (F a)) : OO r fun n x => ∑ a ∈ s, F a n x := by
  classical
  induction s using Finset.induction with
  --> h : ∀ a ∈ ∅, OO r (F a)  ⊢ OO r fun n x => ∑ a ∈ ∅, F a n x
  | empty => simpa using OO.zero
  --> a : κ;  k : a ∉ s;  ih : (∀ a ∈ s, OO r (F a)) → OO r fun n x => ∑ a ∈ s, F a n x
  --> h : ∀ a_1 ∈ insert a s, OO r (F a_1)  ⊢ OO r fun n x => ∑ a ∈ insert a s, F a n x
  | insert a s k ih => simpa [k] using (h a (by simp)).add (ih fun b hb => h b (by simp [hb]))
def rr (n : ℕ) : ℝ := 1/(n+1)
theorem rr0 (n) : 0 < rr n := by unfold rr; positivity
theorem rrt : Tendsto rr atTop (𝓝 0) := tendsto_one_div_add_atTop_nhds_zero_nat
abbrev O1 := OO fun _ : ℕ => 1
theorem OO.o1 {F} (h : OO rr F) : O1 F := h.le fun n => by unfold rr; rw [div_le_one (by positivity)]; /-> ⊢ 1 ≤ ↑n + 1 -/ simp
theorem OO.lim {F G} (k : OO rr G) (h : O1 F) : Tendsto (fun n => ∫ x, F n x*G n x) atTop (𝓝 0) := by
  obtain ⟨d,C,p,h⟩ := h; obtain ⟨e,D,q,k⟩ := k
  --> d : ∀ (n : ℕ), Decays₂ (F n);  C : ℝ;  p : C ≥ 0;  h : ∀ (n : ℕ), ∫ (x : Config 18), F n x ^ 2 ≤ C * 1
  --> e : ∀ (n : ℕ), Decays₂ (G n);  D : ℝ;  q : D ≥ 0
  --> k : ∀ (n : ℕ), ∫ (x : Config 18), G n x ^ 2 ≤ D * rr n
  refine squeeze_zero_norm (a := fun n => √(C*1*(D*rr n))) (fun n => Real.abs_le_sqrt ?_) (by simpa only [mul_zero,Real.sqrt_zero] using ((rrt.const_mul D).const_mul (C*1)).sqrt)
  --> n : ℕ  ⊢ (∫ (x : Config 18), F n x * G n x) ^ 2 ≤ C * 1 * (D * rr n)
  exact (cauchy_schwarz (d n).memLp (e n).memLp).trans (mul_le_mul (h n) (k n) (sq0 _) (by simpa))
def KT (f : Fn) : Fn := fun x => -(1/2)*∑ i, ∑ k, pd (unitOf i k) (pd (unitOf i k) f) x
def VV : Fn := fun x => system.potential x-system.groundEnergy
def HH (f : Fn) : Fn := fun x => KT f x+VV x*f x
def DD (f : Fn) := ∑ i, ∑ k, ∫ x, pd (unitOf i k) f x^2
theorem reg : Regular system := regular_molecule _ _ _
theorem wpot : Weight₂ system.potential := Weight₂.molecule _ _
@[fun_prop] theorem wVV : Weight₂ VV := by exact wpot.sub (.const _)
@[fun_prop] theorem tKT (h : Test f) : Test (KT f) := by unfold KT; /-> ⊢ Test fun x => -(1 / 2) * ∑ i, ∑ k, pd (unitOf i k) (pd (unitOf i k) f) x -/ fun_prop
@[fun_prop] theorem dHH (h : Test f) : Decays₂ (HH f) := by unfold HH; /-> ⊢ Decays₂ fun x => KT f x + VV x * f x -/ fun_prop
theorem KT_form (h : Test f) (k : Test g) : ∫ x, f x*KT g x = (∑ i, ∑ k, ∫ x, pd (unitOf i k) f x*pd (unitOf i k) g x)/2 := by
  simp only [KT,mul_left_comm (f _),mul_sum _ _ (f _)]; isplit
  --> ⊢ -(1 / 2) * ∑ x, ∑ i, ∫ (a : Config 18), f a * pd (unitOf x i) (pd (unitOf x i) g) a = …
  simp only [by_parts h.tempered (k.pd _).trial,sum_neg_distrib]; /-> ⊢ -(1 / 2) * -∑ x, ∑ x_1, ∫ (x_2 : Config 18), pd (unitOf x x_1) f x_2 * pd (unitOf x x_1) g x_2 = … -/ ring
theorem KT_self (h : Test f) : ∫ x, f x*KT f x = DD f/2 := by simp only [KT_form h h,DD,sq]
theorem HH_split (h : Test f) (k : Test g) : ∫ x, f x*HH g x = (∫ x, f x*KT g x)+∫ x, VV x*(f x*g x) := by
  simp only [HH,mul_add,mul_left_comm (f _)]; /-> ⊢ ∫ (x : Config 18), f x * KT g x + VV x * (f x * g x) = … -/ isplit
theorem HH_sym (h : Test f) (k : Test g) : ∫ x, f x*HH g x = ∫ x, g x*HH f x := by
  rw [HH_split h k,HH_split k h,KT_form h k,KT_form k h]; /-> ⊢ (∑ i, ∑ k, ∫ (x : Config 18), pd (unitOf i k) f x * pd (unitOf i k) g x) / 2 + ∫ (x : Config 18), VV x * (f x * g x) = (∑ i, ∑ k, ∫ (x : Config 18), pd (unitOf i k) g x * pd (unitOf i k) f x) / 2 + ∫ (x : Config 18), VV x * (g x * f x) -/ simp only [mul_comm]
def QQ (f : Fn) := ∫ x, f x*HH f x
theorem QQ_eq (h : Test f) : QQ f = system.energy f-system.groundEnergy*∫ x, f x^2 := by
  rw [QQ,HH_split h h,KT_form h h,← form_self,form_eq reg.weight h.trial h.trial]
  --> ⊢ (∑ i, ∑ k, ∫ (x : Config 18), pd (unitOf i k) f x * pd (unitOf i k) f x) / 2 + ∫ (x : Config 18), VV x * (f x * f x) = (∑ i, ∑ k, (∫ (x : Config 18), pd (unitOf i k) f x * pd (unitOf i k) f x) / (2 * system.mass i) + ∫ (x : Fin 18 → Space), system.potential x * (f x * f x)) - …
  have w := wpot
  --> w : Weight₂ system.potential
  simp only [VV,sub_mul,sq]; generalize system.potential = V at *; isplit
  --> V : (Fin 18 → Space) → ℝ;  w : Weight₂ V
  --> ⊢ … + ((∫ (a : Config 18), V a * (f a * f a)) - system.groundEnergy * ∫ (a : Config 18), f a * f a) = (… + ∫ (x : Fin 18 → Space), V x * (f x * f x)) - system.groundEnergy * ∫ (x : Config 18), f x * f x
  simp only [show ∀ i, system.mass i = 1 from fun _ => rfl,mul_one,sum_div]; /-> ⊢ ∑ x, ∑ i, (∫ (x_1 : Config 18), pd (unitOf x i) f x_1 * pd (unitOf x i) f x_1) / 2 + … = (∑ x, ∑ x_1, (∫ (x_2 : Config 18), pd (unitOf x x_1) f x_2 * pd (unitOf x x_1) f x_2) / 2 + …) - … -/ ring
def TP (f : Fn) := Test f ∧ Pauli 9 f
theorem QQ0 (h : TP f) : 0 ≤ QQ f := by rw [QQ_eq h.1]; /-> ⊢ 0 ≤ system.energy f - system.groundEnergy * ∫ (x : Config 18), f x ^ 2 -/ linarith [reg.atLeast f h.1 h.2]
theorem TP.lin (h : TP f) (k : TP g) (a b : ℝ) : TP fun x => a*f x+b*g x :=
  ⟨(h.1.const_mul a).add (k.1.const_mul b),fun i j p q x => by simp only [h.2 i j p q,k.2 i j p q]; /-> ⊢ a * -f x + b * -g x = -(a * f x + b * g x) -/ ring⟩
theorem KT_lin (h : Sm f) (k : Sm g) (a b : ℝ) (x) : KT (fun x => a*f x+b*g x) x = a*KT f x+b*KT g x := by
  have e (v) : pd v (fun x => a*f x+b*g x) = fun x => a*pd v f x+b*pd v g x := by ext; pds []; /-> ⊢ 0 * f x✝ + a * pd v f x✝ + (0 * g x✝ + b * pd v g x✝) = a * pd v f x✝ + b * pd v g x✝ -/ ring
  simp only [KT,e]; pds []; simp only [zero_mul,zero_add,sum_add_distrib,← mul_sum]; /-> ⊢ -(1 / 2) * (a * ∑ i, ∑ i_1, pd (unitOf i i_1) (pd (unitOf i i_1) f) x + b * ∑ i, ∑ i_1, pd (unitOf i i_1) (pd (unitOf i i_1) g) x) = a * (-(1 / 2) * ∑ i, ∑ k, pd (unitOf i k) (pd (unitOf i k) f) x) + b * (-(1 / 2) * ∑ i, ∑ k, pd (unitOf i k) (pd (unitOf i k) g) x) -/ ring
theorem HH_lin (h : Test f) (k : Test g) (a b : ℝ) (x) : HH (fun x => a*f x+b*g x) x = a*HH f x+b*HH g x := by
  simp only [HH,KT_lin h.1 k.1]; /-> ⊢ a * KT f x + b * KT g x + VV x * (a * f x + b * g x) = a * (KT f x + VV x * f x) + b * (KT g x + VV x * g x) -/ ring
theorem QQ_lin (h : Test f) (k : Test g) (a b : ℝ) : QQ (fun x => a*f x+b*g x) = a^2*QQ f+2*a*b*(∫ x, f x*HH g x)+b^2*QQ g := by
  have : QQ (fun x => a*f x+b*g x) = ∫ x, (a^2*(f x*HH f x)+a*b*(f x*HH g x)+a*b*(g x*HH f x)+b^2*(g x*HH g x)) := icongr fun x => by rw [HH_lin h k]; /-> x : Config 18  ⊢ (fun x => a * f x + b * g x) x * (a * HH f x + b * HH g x) = a ^ 2 * (f x * HH f x) + a * b * (f x * HH g x) + a * b * (g x * HH f x) + b ^ 2 * (g x * HH g x) -/ ring
  rw [this]; isplit; rw [HH_sym k h]; unfold QQ; /-> ⊢ (((a ^ 2 * ∫ (a : Config 18), f a * HH f a) + a * b * ∫ (a : Config 18), f a * HH g a) + a * b * ∫ (x : Config 18), f x * HH g x) + b ^ 2 * ∫ (a : Config 18), g a * HH g a = ((a ^ 2 * ∫ (x : Config 18), f x * HH f x) + 2 * a * b * ∫ (a : Config 18), f a * HH g a) + b ^ 2 * ∫ (x : Config 18), g x * HH g x -/ ring
theorem DD0 (f) : 0 ≤ DD f := by unfold DD; /-> ⊢ 0 ≤ ∑ i, ∑ k, ∫ (x : Config 18), pd (unitOf i k) f x ^ 2 -/ positivity
theorem grad_le (h : Test f) (i) : ∫ x, gradSqOf i f x ≤ DD f := by
  unfold gradSqOf; isplit
  --> ⊢ ∑ i_1, ∫ (a : Config 18), pd (unitOf i i_1) f a ^ 2 ≤ DD f
  exact single_le_sum (f := fun i => ∑ k, ∫ x, pd (unitOf i k) f x^2) (fun _ _ => by positivity) (mem_univ i)
theorem O_nuc (h : ∀ n, Test (F n)) (i R) : OO (fun n => DD (F n)) fun n x => 1/‖x i-R‖*F n x :=
  ⟨fun n => by have := h n; fun_prop,4,by simp,fun n => by simp only [mul_pow,div_pow,one_pow]; /-> ⊢ ∫ (x : Config 18), 1 / ‖x i - R‖ ^ 2 * F n x ^ 2 ≤ 4 * DD (F n) -/ linarith [hardy_nucleus (h n) i R,grad_le (h n) i]⟩
theorem O_V (h : ∀ n, Test (F n)) : OO (fun n => DD (F n)+∫ x, F n x^2) fun n x => VV x*F n x := by
  have a (i j : Fin 18) (p : j ∈ Iio i) : OO (fun n => DD (F n)) fun n x => 1/‖x i-x j‖*F n x :=
    ⟨fun n => by have := h n; fun_prop,4,by simp,fun n => by simp only [mul_pow,div_pow,one_pow]; /-> i j : Fin 18;  p : j ∈ Iio i;  n : ι  ⊢ ∫ (x : Config 18), 1 / ‖x i - x j‖ ^ 2 * F n x ^ 2 ≤ 4 * DD (F n) -/ linarith [hardy_pair (h n) (mem_Iio.1 p).ne',grad_le (h n) i]⟩
  have b (i) (l : List (ℝ×Space)) : OO (fun n => DD (F n)) fun n x => (l.map fun n => n.1/‖x i-n.2‖).sum*F n x := by
    induction l with
    --> ⊢ OO (fun n => DD (F n)) fun n x => (List.map (fun n => n.1 / ‖x i - n.2‖) []).sum * F n x
    | nil => simpa using OO.zero
    --> a : ℝ × Space
    --> ih : OO (fun n => DD (F n)) fun n x => (List.map (fun n => n.1 / ‖x i - n.2‖) l).sum * F n x
    --> ⊢ OO (fun n => DD (F n)) fun n x => (List.map (fun n => n.1 / ‖x i - n.2‖) (a :: l)).sum * F n x
    | cons a l ih => exact (((O_nuc h i a.2).cm a.1).add ih).eq fun _ _ => by simp; /-> x✝¹ : ι;  x✝ : Config 18  ⊢ (a.1 / ‖x✝ i - a.2‖ + (List.map (fun n => n.1 / ‖x✝ i - n.2‖) l).sum) * F x✝¹ x✝ = a.1 * (‖x✝ i - a.2‖⁻¹ * F x✝¹ x✝) + (List.map (fun n => n.1 / ‖x✝ i - n.2‖) l).sum * F x✝¹ x✝ -/ ring
  refine (((OO.sum univ fun i _ => (OO.sum _ (a i)).sub (b i nuclei)).le fun n => le_add_of_nonneg_right (sq0 _)).add ((OO.of (fun n => (h n).decays₂) fun n => le_add_of_nonneg_left (DD0 _)).cm (nuclearRepulsion nuclei-system.groundEnergy))).eq fun n x => ?_
  --> n : ι;  x : Config 18
  --> ⊢ VV x * F n x = ∑ a, (∑ a_1 < a, 1 / ‖x a - x a_1‖ * F n x - (List.map (fun n => n.1 / ‖x a - n.2‖) nuclei).sum * F n x) + (nuclearRepulsion nuclei - system.groundEnergy) * F n x
  simp only [← sum_mul,← sub_mul,VV,system,molecule,coulomb]; ring
theorem V_le : ∃ C ≥ 0, ∀ f, Test f → ∫ x, (VV x*f x)^2 ≤ C*(DD f+∫ x, f x^2) := by
  simpa using (O_V (F := fun f : {f : Fn // Test f} => f.1) fun f => f.2).b
open Convolution in
theorem liouville {c : ℝ} (c0 : 0 < c) (hf : MemLp f 2) (H : ∀ u, Test u → ∫ x, f x*(KT u x+c*u x) = 0) (hu : Test u) : ∫ x, f x*u x ≤ 0 := by
  have li := hf.locallyIntegrable (by simp)
  --> li : LocallyIntegrable f volume
  let K (w : Fn) : Fn := fun x => ∫ y, f y*w (x-y)
  have sm {w} (h : Test w) : Sm (K w) := h.2.contDiff_convolution_right (.mul ℝ ℝ) li h.1
  have der {w} (h : Test w) (v) : pd v (K w) = K (pd v w) := by
    ext x
    --> x : Config 18  ⊢ pd v (K w) x = K (pd v w) x
    exact (pd_of_hasFDerivAt (h.2.hasFDerivAt_convolution_right (.mul ℝ ℝ) li (h.1.of_le (by simp)) x)).trans (convolution_precompR_apply _ li (h.2.fderiv ℝ) (h.1.continuous_fderiv (by simp)) x v)
  have tt {w : Fn} (h : Test w) (x) : Test fun y => w (x-y) := ⟨h.1.comp (by fun_prop),h.2.comp_homeomorph (Homeomorph.subLeft x)⟩
  have rf {w : Fn} (h : Test w) (x v) : pd v (fun y => w (x-y)) = fun y => -pd v w (x-y) := by
    ext y
    --> y : Config 18  ⊢ pd v (fun y => w (x - y)) y = -pd v w (x - y)
    exact (pd_of_hasFDerivAt (h.differentiableAt.hasFDerivAt.comp y ((hasFDerivAt_id y).const_sub x))).trans (by simp [pd])
  suffices ∀ w, Test w → K w 0 ≤ 0 by simpa [K] using this _ (tt hu 0)
  intro w hw
  --> w : Config 18 → ℝ;  hw : Test w
  have it {w : Fn} (h : Test w) (x) : Integrable fun y => f y*w (x-y) := hf.integrable_mul (tt h x).memLp
  have eq (x) : KT (K w) x+c*K w x = 0 := by
    have a (y) : KT (fun y => w (x-y)) y = KT w (x-y) := by simp only [KT,rf hw,pd_neg,rf (hw.pd _),neg_neg]
    rw [← H _ (tt hw x)]; simp only [a,mul_add,mul_left_comm _ c]
    --> ⊢ KT (K w) x + c * K w x = ∫ (x_1 : Config 18), f x_1 * KT w (x - x_1) + c * (f x_1 * w (x - x_1))
    rw [integral_add (it (tKT hw) x) ((it hw x).const_mul c),integral_const_mul]; congr 1
    --> ⊢ KT (K w) x = ∫ (a : Config 18), f a * KT w (x - a)
    simp only [KT,der hw,der (hw.pd _),mul_left_comm (f _),mul_sum _ _ (f _),integral_const_mul,← Fintype.sum_prod_type']
    --> ⊢ -(1 / 2) * ∑ x_1, K (pd (unitOf x_1.1 x_1.2) (pd (unitOf x_1.1 x_1.2) w)) x = -(1 / 2) * ∫ (a : Config 18), ∑ i, f a * pd (unitOf i.1 i.2) (pd (unitOf i.1 i.2) w) (x - a)
    rw [integral_finsetSum _ fun _ _ => it ((hw.pd _).pd _) x]
  have bd (x) : K w x ≤ √((∫ x, f x^2)*∫ x, w x^2) := by
    apply Real.le_sqrt_of_sq_le
    --> ⊢ K w x ^ 2 ≤ (∫ (x : Config 18), f x ^ 2) * ∫ (x : Config 18), w x ^ 2
    rw [← integral_sub_left_eq_self (fun x => w x^2) volume x]; /-> ⊢ K w x ^ 2 ≤ (∫ (x : Config 18), f x ^ 2) * ∫ (x_1 : Config 18), w (x - x_1) ^ 2 -/ exact cauchy_schwarz hf (tt hw x).memLp
  generalize √((∫ x, f x^2)*∫ x, w x^2) = C at bd
  --> C : ℝ;  bd : ∀ (x : Config 18), K w x ≤ C
  have s := sm hw; generalize K w = g at *
  --> g : Config 18 → ℝ;  eq : ∀ (x : Config 18), KT g x + c * g x = 0;  bd : ∀ (x : Config 18), g x ≤ C
  --> s : ContDiff ℝ (↑⊤) g  ⊢ g 0 ≤ 0
  by_contra! p
  --> p : 0 < g 0  ⊢ False
  obtain ⟨e,e0,he⟩ := exists_pos_mul_lt (mul_pos c0 p) 54
  --> e : ℝ;  e0 : 0 < e;  he : 54 * e < c * g 0
  let b : Fn := fun x => ∑ i, ∑ k, x i k^2
  have sb : Sm b := by fun_prop
  have b1 (i k) : pd (unitOf i k) b = fun x => 2*x i k := by ext x; unfold b; pds [pd_coordOf]; /-> x : Config 18  ⊢ (∑ x_1, ∑ x_2, ↑2 * (x x_1).ofLp x_2 ^ (2 - 1) * if x_1 = i ∧ x_2 = k then 1 else 0) = 2 * (x i).ofLp k -/ simp [ite_and]
  have b2 (x) : KT b x = -54 := by simp only [KT,b1]; pds [pd_coordOf]; /-> ⊢ -(1 / 2) * ∑ x_1, ∑ x_2, (0 * (x x_1).ofLp x_2 + 2 * if True ∧ True then 1 else 0) = -54 -/ norm_num
  have b3 (x) : ‖x‖ ≤ 1+b x := (pi_norm_le_iff_of_nonneg (by positivity)).2 fun i => by
    --> x : Config 18;  i : Fin 18  ⊢ ‖x i‖ ≤ 1 + b x
    have : ‖x i‖^2 ≤ b x := by rw [EuclideanSpace.real_norm_sq_eq]; /-> ⊢ ∑ i_1, (x i).ofLp i_1 ^ 2 ≤ b x -/ exact single_le_sum (f := fun i => ∑ k, x i k^2) (fun _ _ => by positivity) (mem_univ i)
    nlinarith
  have b4 : b 0 = 0 := by simp [b]
  have S : Sm fun x => 1*g x+ -e*b x := by fun_prop
  obtain ⟨x,m⟩ := S.continuous.exists_forall_ge' 0 ((tendsto_norm_cocompact_atTop.eventually_ge_atTop (1+C/e)).mono fun x h => by
    --> x : Config 18;  h : 1 + C / e ≤ ‖x‖  ⊢ 1 * g x + -e * b x ≤ 1 * g 0 + -e * b 0
    have : C/e ≤ b x := by linarith [b3 x]
    rw [div_le_iff₀ e0] at this; rw [b4]; /-> this : C ≤ b x * e  ⊢ 1 * g x + -e * b x ≤ 1 * g 0 + -e * 0 -/ linarith [bd x])
  --> x : Config 18;  m : ∀ (y : Config 18), 1 * g y + -e * b y ≤ 1 * g x + -e * b x
  have : 0 ≤ KT (fun x => 1*g x+ -e*b x) x := mul_nonneg_of_nonpos_of_nonpos (by norm_num) (sum_nonpos fun _ _ => sum_nonpos fun _ _ => max_pd S x _ m)
  rw [KT_lin s sb,b2] at this
  --> this : 0 ≤ 1 * KT g x + -e * -54
  have m := m 0; rw [b4] at m
  --> m : 1 * g 0 + -e * 0 ≤ 1 * g x + -e * b x
  have : g 0 ≤ g x := by linarith [show 0 ≤ e*b x by positivity]
  nlinarith [eq x]
theorem dense_op (K : Fn → Fn) (m : ∀ u, Test u → MemLp (K u) 2)
    (l : ∀ u w, Test u → Test w → ∀ a b x, K (fun x => a*u x+b*w x) x = a*K u x+b*K w x)
    (H : ∀ f : Fn, MemLp f 2 → (∀ u, Test u → ∫ x, f x*K u x = 0) → ∫ x, f x^2 = 0) (hf : MemLp f 2) {e : ℝ} (e0 : 0 < e) :
    ∃ u, Test u ∧ ∫ x, (K u x-f x)^2 < e := by
  let S : Submodule ℝ (Lp ℝ 2 (volume : Measure (Config 18))) := {
    carrier := {g | ∃ u, Test u ∧ g =ᵐ[volume] K u}
    add_mem' := by
      --> ⊢ ∀ {a b : ↥(Lp ℝ 2 volume)}, a ∈ {g | ∃ u, Test u ∧ ↑↑g =ᵐ[volume] K u} → b ∈ {g | ∃ u, Test u ∧ ↑↑g =ᵐ[volume] K u} → a + b ∈ {g | ∃ u, Test u ∧ ↑↑g =ᵐ[volume] K u}
      rintro a b ⟨u,p,h⟩ ⟨w,q,k⟩
      --> a b : ↥(Lp ℝ 2 volume);  u : Config 18 → ℝ;  p : Test u;  h : ↑↑a =ᵐ[volume] K u;  w : Config 18 → ℝ
      --> q : Test w;  k : ↑↑b =ᵐ[volume] K w
      refine ⟨fun x => 1*u x+1*w x,by fun_prop,?_⟩
      --> ⊢ ↑↑(a + b) =ᵐ[volume] K fun x => 1 * u x + 1 * w x
      filter_upwards [h,k,Lp.coeFn_add a b] with x h k j; rw [l u w p q,j]; /-> x : Config 18;  h : ↑↑a x = K u x;  k : ↑↑b x = K w x;  j : ↑↑(a + b) x = (↑↑a + ↑↑b) x  ⊢ (↑↑a + ↑↑b) x = 1 * K u x + 1 * K w x -/ simp [h,k]
    zero_mem' := ⟨fun x => 0*0+0*0,by fun_prop,(Lp.coeFn_zero _ _ _).mono fun x h => by rw [h,l _ _ .zero .zero]; /-> x : Config 18;  h : ↑↑0 x = 0 x  ⊢ 0 x = 0 * K (fun x => 0) x + 0 * K (fun x => 0) x -/ simp⟩
    smul_mem' := by
      --> ⊢ ∀ (c : ℝ) {x : ↥(Lp ℝ 2 volume)}, x ∈ {g | ∃ u, Test u ∧ ↑↑g =ᵐ[volume] K u} → c • x ∈ {g | ∃ u, Test u ∧ ↑↑g =ᵐ[volume] K u}
      rintro c a ⟨u,p,h⟩
      --> c : ℝ;  a : ↥(Lp ℝ 2 volume);  u : Config 18 → ℝ;  p : Test u;  h : ↑↑a =ᵐ[volume] K u
      --> ⊢ c • a ∈ {g | ∃ u, Test u ∧ ↑↑g =ᵐ[volume] K u}
      refine ⟨fun x => c*u x+0*u x,by fun_prop,?_⟩
      --> ⊢ ↑↑(c • a) =ᵐ[volume] K fun x => c * u x + 0 * u x
      filter_upwards [h,Lp.coeFn_smul c a] with x h j; rw [l u u p p,j]; simp [h] }
  have N (g : Lp ℝ 2 (volume : Measure (Config 18))) : ‖g‖^2 = ∫ x, g x^2 := by rw [← real_inner_self_eq_norm_sq,L2.inner_def]; /-> ⊢ ∫ (a : Config 18), inner ℝ (↑↑g a) (↑↑g a) = ∫ (x : Config 18), ↑↑g x ^ 2 -/ simp
  have D : Dense (S : Set (Lp ℝ 2 (volume : Measure (Config 18)))) := by
    rw [Submodule.dense_iff_topologicalClosure_eq_top,Submodule.topologicalClosure_eq_top_iff,Submodule.eq_bot_iff]
    --> ⊢ ∀ x ∈ Sᗮ, x = 0
    intro g hg
    --> g : ↥(Lp ℝ 2 volume);  hg : g ∈ Sᗮ  ⊢ g = 0
    have := H g (Lp.memLp g) fun u p => by
      --> u : Config 18 → ℝ;  p : Test u  ⊢ ∫ (x : Config 18), ↑↑g x * K u x = 0
      rw [← hg _ ⟨u,p,(m u p).coeFn_toLp⟩,L2.inner_def]
      --> ⊢ ∫ (x : Config 18), ↑↑g x * K u x = ∫ (a : Config 18), inner ℝ (↑↑(MemLp.toLp (K u) ⋯) a) (↑↑g a) ∂volume
      exact integral_congr_ae ((m u p).coeFn_toLp.mono fun x h => by simp [h])
    --> this : ∫ (x : Config 18), ↑↑g x ^ 2 = 0
    simpa [← N] using this
  obtain ⟨g,⟨u,p,h⟩,k⟩ := D.exists_dist_lt hf.toLp (Real.sqrt_pos.2 e0)
  --> g : ↥(Lp ℝ 2 volume);  k : dist (MemLp.toLp f hf) g < √e;  u : Config 18 → ℝ;  p : Test u
  --> h : ↑↑g =ᵐ[volume] K u
  rw [dist_comm,dist_eq_norm,Real.lt_sqrt (norm_nonneg _),N] at k
  --> k : ∫ (x : Config 18), ↑↑(g - MemLp.toLp f hf) x ^ 2 < e
  refine ⟨u,p,lt_of_eq_of_lt (integral_congr_ae ?_) k⟩
  --> ⊢ (fun x => (K u x - f x) ^ 2) =ᵐ[volume] fun a => ↑↑(g - MemLp.toLp f hf) a ^ 2
  filter_upwards [h,hf.coeFn_toLp,Lp.coeFn_sub g hf.toLp] with x a b c; rw [c]; /-> x : Config 18;  a : ↑↑g x = K u x;  b : ↑↑(MemLp.toLp f hf) x = f x;  c : ↑↑(g - MemLp.toLp f hf) x = (↑↑g - ↑↑(MemLp.toLp f hf)) x  ⊢ (K u x - f x) ^ 2 = (↑↑g - ↑↑(MemLp.toLp f hf)) x ^ 2 -/ simp [a,b]
theorem dense0 : ∃ c ≥ (1:ℝ), ∀ f : Fn, MemLp f 2 → ∀ e > 0, ∃ u, Test u ∧ ∫ x, (HH u x+c*u x-f x)^2 < e := by
  obtain ⟨C,C0,hC⟩ := V_le
  --> C : ℝ;  C0 : C ≥ 0
  --> hC : ∀ (f : Config 18 → ℝ), Test f → ∫ (x : Config 18), (VV x * f x) ^ 2 ≤ C * (DD f + ∫ (x : Config 18), f x ^ 2)
  obtain ⟨c,c1,c2⟩ : ∃ c : ℝ, 1 ≤ c ∧ 8*C ≤ c := ⟨8*C+1,by linarith,by linarith⟩
  refine ⟨c,c1,fun f hf e e0 => dense_op (fun u x => HH u x+c*u x) (fun u h => Decays₂.memLp (by fun_prop)) (fun u w p q a b x => by rw [HH_lin p q]; ring) (fun f hf H => ?_) hf e0⟩
  --> f✝ : Config 18 → ℝ;  hf✝ : MemLp f✝ 2 volume;  e : ℝ;  e0 : e > 0;  f : Config 18 → ℝ
  --> hf : MemLp f 2 volume
  --> H : ∀ (u : Config 18 → ℝ), Test u → ∫ (x : Config 18), f x * (HH u x + c * u x) = 0
  --> ⊢ ∫ (x : Config 18), f x ^ 2 = 0
  refine le_antisymm (not_lt.1 fun p => ?_) (sq0 _)
  --> p : 0 < ∫ (x : Config 18), f x ^ 2  ⊢ False
  obtain ⟨u,hu,k⟩ := dense_op (fun u x => KT u x+c*u x) (fun u h => Decays₂.memLp (by fun_prop)) (fun u w p q a b x => by rw [KT_lin p.1 q.1]; ring) (fun f hf H => by
    --> hf✝¹ : MemLp f✝¹ 2 volume
    --> H✝ : ∀ (u : Config 18 → ℝ), Test u → ∫ (x : Config 18), f✝ x * (HH u x + c * u x) = 0
    --> p : 0 < ∫ (x : Config 18), f✝ x ^ 2
    --> H : ∀ (u : Config 18 → ℝ), Test u → ∫ (x : Config 18), f x * (KT u x + c * u x) = 0
    --> ⊢ ∫ (x : Config 18), f x ^ 2 = 0
    have := ae_eq_zero_of_integral_contDiff_smul_eq_zero (hf.locallyIntegrable (by simp)) fun g a b => by
      --> g : Config 18 → ℝ;  a : ContDiff ℝ (↑⊤) g;  b : HasCompactSupport g
      --> ⊢ ∫ (x : Config 18), g x • f x ∂volume = 0
      have t : Test g := ⟨a,b⟩
      have a := liouville (by linarith) hf H t
      --> a : ∫ (x : Config 18), f x * g x ≤ 0
      have b := liouville (by linarith) hf H t.neg
      --> b : ∫ (x : Config 18), f x * -g x ≤ 0
      simp only [mul_neg,integral_neg,smul_eq_mul,mul_comm (g _)] at b ⊢; /-> b : -∫ (a : Config 18), f a * g a ≤ 0  ⊢ ∫ (x : Config 18), f x * g x ∂volume = 0 -/ linarith
    --> this : ∀ᵐ (x : Config 18), f x = 0
    exact integral_eq_zero_of_ae (this.mono fun x h => by simp [h])) hf (half_pos (half_pos p))
  --> u : Config 18 → ℝ;  hu : Test u
  --> k : ∫ (x : Config 18), (KT u x + c * u x - f x) ^ 2 < (∫ (x : Config 18), f x ^ 2) / 2 / 2
  have w := Weight₂.of_memLp hf
  --> w : Weight₂ f
  have i1 := hf.integrable_sq
  --> i1 : Integrable (fun x => f x ^ 2) volume
  have i2 : Integrable fun x => (KT u x+c*u x-f x)^2 := ((Test.memLp (by fun_prop)).sub hf).integrable_sq
  have : ∫ x, (f x^2+(2*c*(u x*KT u x)+c^2*u x^2)) ≤ ∫ x, (4*(f x*(HH u x+c*u x))+2*(KT u x+c*u x-f x)^2+8*(VV x*u x)^2) := by
    refine imono (fun x => ?_) (by fun_prop) (by fun_prop)
    --> x : Config 18
    --> ⊢ f x ^ 2 + (2 * c * (u x * KT u x) + c ^ 2 * u x ^ 2) ≤ 4 * (f x * (HH u x + c * u x)) + 2 * (KT u x + c * u x - f x) ^ 2 + 8 * (VV x * u x) ^ 2
    unfold HH; /-> ⊢ … ≤ 4 * (f x * (KT u x + VV x * u x + c * u x)) + 2 * (KT u x + c * u x - f x) ^ 2 + 8 * (VV x * u x) ^ 2 -/ nlinarith [sq_nonneg (KT u x),sq_nonneg (KT u x+c*u x),sq_nonneg (f x),sq_nonneg (VV x*u x+1/4*f x)]
  isplit at this
  --> this : (∫ (a : Config 18), f a ^ 2) + ((2 * c * ∫ (a : Config 18), u a * KT u a) + c ^ 2 * ∫ (a : Config 18), u a ^ 2) ≤ ((4 * ∫ (a : Config 18), f a * (HH u a + c * u a)) + 2 * ∫ (a : Config 18), (KT u a + c * u a - f a) ^ 2) + 8 * ∫ (a : Config 18), (VV a * u a) ^ 2
  rw [H u hu,KT_self hu] at this
  --> this : (∫ (a : Config 18), f a ^ 2) + (2 * c * (DD u / 2) + c ^ 2 * ∫ (a : Config 18), u a ^ 2) ≤ (4 * 0 + …) + …
  linarith [hC u hu,mul_le_mul_of_nonneg_right c2 (DD0 u),mul_le_mul_of_nonneg_right (show 8*C ≤ c^2 by nlinarith) (sq0 u)]
end QM
end
end

-- Module B
section
noncomputable section
namespace QM
open Filter Topology Finset
set_option maxHeartbeats 2000000
variable {f g u w : Fn} {s : ℝ}
theorem HH_perm (f : Fn) (σ : Equiv.Perm (Fin 18)) (x) : HH (fun x => f (x ∘ σ)) x = HH f (x ∘ σ) := by
  have e (f : Fn) (i k) := funext (Antisymmetry.pd_permute σ f i k)
  --> e : ∀ (f : Config 18 → ℝ) (i : Fin 18) (k : Fin 3), (pd (unitOf (σ i) k) fun x => f (x ∘ ⇑σ)) = fun x => pd (unitOf i k) f (x ∘ ⇑σ)
  simp only [HH,VV,system,molecule_potential_comp,KT]
  --> ⊢ -(1 / 2) * ∑ i, ∑ k, pd (unitOf i k) (pd (unitOf i k) fun x => f (x ∘ ⇑σ)) x + ((molecule 18 9 nuclei).potential x - (molecule 18 9 nuclei).groundEnergy) * f (x ∘ ⇑σ) = -(1 / 2) * ∑ i, ∑ k, pd (unitOf i k) (pd (unitOf i k) f) (x ∘ ⇑σ) + ((molecule 18 9 nuclei).potential x - (molecule 18 9 nuclei).groundEnergy) * f (x ∘ ⇑σ)
  rw [← Equiv.sum_comp σ]; /-> ⊢ -(1 / 2) * ∑ i, ∑ k, pd (unitOf (σ i) k) (pd (unitOf (σ i) k) fun x => f (x ∘ ⇑σ)) x + … = … -/ simp only [e,Equiv.symm_apply_apply]
theorem HH_cm (h : Test f) (a : ℝ) (x) : HH (fun x => a*f x) x = a*HH f x := by simpa using HH_lin h h a 0 x
theorem QQ_cm (h : Test f) (a : ℝ) : QQ (fun x => a*f x) = a^2*QQ f := by simpa using QQ_lin h h a 0
theorem TP.cm (h : TP f) (a : ℝ) : TP fun x => a*f x := by simpa using h.lin h a 0
theorem TP.hh (h : TP f) : Pauli 9 (HH f) := fun i j p q x => by
  --> ⊢ HH f (x ∘ ⇑(Equiv.swap i j)) = -HH f x
  rw [← HH_perm]; /-> ⊢ HH (fun x => f (x ∘ ⇑(Equiv.swap i j))) x = -HH f x -/ simpa [h.2 i j p q] using HH_cm h.1 (-1) x
theorem HH_sum (s : Finset ℕ) (a : ℕ → ℝ) {F : ℕ → Fn} (h : ∀ p, Test (F p)) (x) : HH (fun x => ∑ p ∈ s, a p*F p x) x = ∑ p ∈ s, a p*HH (F p) x := by
  induction s using Finset.induction with
  --> ⊢ HH (fun x => ∑ p ∈ ∅, a p * F p x) x = ∑ p ∈ ∅, a p * HH (F p) x
  | empty => simpa using HH_cm (h 0) 0 x
  --> p : ℕ;  k : p ∉ s;  ih : HH (fun x => ∑ p ∈ s, a p * F p x) x = ∑ p ∈ s, a p * HH (F p) x
  --> ⊢ HH (fun x => ∑ p ∈ insert p s, a p * F p x) x = ∑ p ∈ insert p s, a p * HH (F p) x
  | insert p s k ih => simpa [k,ih] using HH_lin (h p) (g := fun x => ∑ p ∈ s, a p*F p x) (by fun_prop) (a p) 1 x
theorem dense1 : ∃ c ≥ (1:ℝ), ∀ (F : ℕ → Fn) (r : ℕ → ℝ), (∀ n, Decays₂ (F n)) → (∀ n, Pauli 9 (F n)) → (∀ n, 0 < r n) →
    ∃ Z : ℕ → Fn, (∀ n, TP (Z n)) ∧ OO r fun n x => HH (Z n) x+c*Z n x-F n x := by
  obtain ⟨c,c1,H⟩ := dense0
  --> c : ℝ;  c1 : c ≥ 1
  --> H : ∀ (f : Config 18 → ℝ), MemLp f 2 volume → ∀ e > 0, ∃ u, Test u ∧ ∫ (x : Config 18), (HH u x + c * u x - f x) ^ 2 < e
  refine ⟨c,c1,fun F r d P r0 => ?_⟩
  --> F : ℕ → Config 18 → ℝ;  r : ℕ → ℝ;  d : ∀ (n : ℕ), Decays₂ (F n);  P : ∀ (n : ℕ), Pauli 9 (F n)
  --> r0 : ∀ (n : ℕ), 0 < r n
  choose U t h using fun n => H _ (d n).memLp _ (r0 n)
  --> U : ℕ → Config 18 → ℝ;  t : ∀ (n : ℕ), Test (U n)
  --> h : ∀ (n : ℕ), ∫ (x : Config 18), (HH (U n) x + c * U n x - F n x) ^ 2 < r n
  have T (n) (σ : Equiv.Perm (Fin 18)) : Test fun x => U n (x ∘ σ) := ⟨(t n).1.comp (Antisymmetry.permute σ).contDiff,(t n).2.comp_homeomorph (Antisymmetry.permute σ).toHomeomorph⟩
  have A (n) : TP (antisym 9 (U n)) := ⟨Test.sum _ fun p _ => (T n _).const_mul _,pauli_antisym _ _⟩
  have N (n) : 0 < Numerics.qm_perms n 9 := by
    induction n with
    --> ⊢ 0 < Numerics.qm_perms 0 9
    | zero => simp [Antisymmetry.perms_zero]
    --> ih : 0 < Numerics.qm_perms n 9  ⊢ 0 < Numerics.qm_perms (n + 1) 9
    | succ n ih => rw [Antisymmetry.perms_succ]; /-> ⊢ 0 < Numerics.qm_choices (n + 1) 9 * Numerics.qm_perms n 9 -/ exact Nat.mul_pos (Antisymmetry.choices_pos _ _) ih
  refine ⟨fun n x => (Numerics.qm_perms 18 9:ℝ)⁻¹*antisym 9 (U n) x,fun n => (A n).cm _,?_⟩
  --> ⊢ OO r fun n x => HH ((fun n x => (↑(Numerics.qm_perms 18 9))⁻¹ * antisym 9 (U n) x) n) x + c * (fun n x => (↑(Numerics.qm_perms 18 9))⁻¹ * antisym 9 (U n) x) n x - F n x
  have S (p n x) : F n (x ∘ (spinPerm 18 9 p).symm) = Numerics.qm_perm_sign 18 9 p*F n x := by
    have := pauli_spinPerm (P n) p (x ∘ (spinPerm 18 9 p).symm)
    --> this : F n ((x ∘ ⇑(Equiv.symm (spinPerm 18 9 p))) ∘ ⇑(spinPerm 18 9 p)) = Numerics.qm_perm_sign 18 9 p * F n (x ∘ ⇑(Equiv.symm (spinPerm 18 9 p)))
    simp only [Function.comp_assoc,Equiv.symm_comp_self,Function.comp_id] at this
    --> this : F n x = Numerics.qm_perm_sign 18 9 p * F n (x ∘ ⇑(Equiv.symm (spinPerm 18 9 p)))
    rw [this,Antisymmetry.sign_mul_sign]
  have O (p) : OO r fun n x => HH (fun x => U n (x ∘ (spinPerm 18 9 p).symm)) x+c*U n (x ∘ (spinPerm 18 9 p).symm)-Numerics.qm_perm_sign 18 9 p*F n x := by
    refine .of (fun n => ((dHH (T n _)).add ((T n _).const_mul c).decays₂).sub ((d n).const_mul _)) fun n => ?_
    --> n : ℕ  ⊢ ∫ (x : Config 18), (… - …) ^ 2 ≤ r n
    simp only [HH_perm,← S]
    --> ⊢ ∫ (x : Config 18), (HH (U n) … + … - F n (x ∘ ⇑(Equiv.symm (spinPerm 18 9 p)))) ^ 2 ≤ r n
    exact (Antisymmetry.integral_permute _ fun x => (HH (U n) x+c*U n x-F n x)^2).trans_le (h n).le
  refine ((OO.sum (range (Numerics.qm_perms 18 9)) fun p _ => (O p).cm (Numerics.qm_perm_sign 18 9 p)).cm (Numerics.qm_perms 18 9:ℝ)⁻¹).eq fun n x => ?_
  --> n : ℕ;  x : Config 18
  --> ⊢ … = (↑(Numerics.qm_perms 18 9))⁻¹ * ∑ a ∈ range (Numerics.qm_perms 18 9), Numerics.qm_perm_sign 18 9 a * (HH (fun x => U n (x ∘ ⇑(Equiv.symm (spinPerm 18 9 a)))) x + c * U n (x ∘ ⇑(Equiv.symm (spinPerm 18 9 a))) - Numerics.qm_perm_sign 18 9 a * F n x)
  rw [HH_cm (A n).1]; unfold antisym; rw [HH_sum _ _ fun p => T n _]
  --> ⊢ (↑(Numerics.qm_perms 18 9))⁻¹ * ∑ p ∈ range (Numerics.qm_perms 18 9), Numerics.qm_perm_sign 18 9 p * HH (fun x => U n (x ∘ ⇑(Equiv.symm (spinPerm 18 9 p)))) x + c * (fun n x => (↑(Numerics.qm_perms 18 9))⁻¹ * ∑ p ∈ range (Numerics.qm_perms 18 9), Numerics.qm_perm_sign 18 9 p * U n (x ∘ ⇑(Equiv.symm (spinPerm 18 9 p)))) n x - F n x = …
  have N := N 18; generalize Numerics.qm_perms 18 9 = m at *
  --> m : ℕ;  N : 0 < m
  --> ⊢ (↑m)⁻¹ * ∑ p ∈ range m, … + c * (fun n x => (↑m)⁻¹ * ∑ p ∈ range m, …) n x - F n x = (↑m)⁻¹ * ∑ a ∈ range m, …
  simp only [mul_sub,mul_add,Antisymmetry.sign_mul_sign,sum_sub_distrib,sum_add_distrib,mul_left_comm _ c,← mul_sum,sum_const,card_range,nsmul_eq_mul]
  --> ⊢ … + c * ((↑m)⁻¹ * …) - F n x = (↑m)⁻¹ * ∑ x_1 ∈ range m, Numerics.qm_perm_sign 18 9 x_1 * HH (fun x => U n (x ∘ ⇑(Equiv.symm (spinPerm 18 9 x_1)))) x + c * ((↑m)⁻¹ * ∑ i ∈ range m, Numerics.qm_perm_sign 18 9 i * U n (x ∘ ⇑(Equiv.symm (spinPerm 18 9 i)))) - (↑m)⁻¹ * (↑m * F n x)
  field_simp
theorem apri {c : ℝ} (c1 : 1 ≤ c) (z : TP f) (p : TP g) : ∫ x, (f x-g x)^2 ≤ (∫ x, (HH f x+c*f x-c*g x)^2)+QQ g := by
  have a := QQ0 (z.lin p 1 (-1)); have b := QQ0 z; have z := z.1; have p := p.1
  --> a : 0 ≤ QQ fun x => 1 * f x + -1 * g x;  b : 0 ≤ QQ f;  z : Test f;  p : Test g
  rw [QQ_lin z p,HH_sym z p] at a
  --> a : 0 ≤ (1 ^ 2 * QQ f + 2 * 1 * -1 * ∫ (x : Config 18), g x * HH f x) + (-1) ^ 2 * QQ g
  have : ∫ x, ((f x-g x)^2+2*(f x*HH f x)-2*(g x*HH f x)) ≤ ∫ x, (HH f x+c*f x-c*g x)^2 := imono fun x => by
    --> x : Config 18
    --> ⊢ (f x - g x) ^ 2 + 2 * (f x * HH f x) - 2 * (g x * HH f x) ≤ (HH f x + c * f x - c * g x) ^ 2
    linarith [sq_nonneg (HH f x+(c-1)*(f x-g x)),mul_le_mul_of_nonneg_right c1 (sq_nonneg (f x-g x))]
  isplit at this; unfold QQ at *; /-> a : 0 ≤ ((1 ^ 2 * ∫ (x : Config 18), f x * HH f x) + …) + (-1) ^ 2 * ∫ (x : Config 18), g x * HH g x;  b : 0 ≤ ∫ (x : Config 18), f x * HH f x;  this : ((∫ (a : Config 18), (f a - g a) ^ 2) + 2 * ∫ (a : Config 18), f a * HH f a) - 2 * ∫ (a : Config 18), g a * HH f a ≤ …  ⊢ ∫ (x : Config 18), (f x - g x) ^ 2 ≤ … + ∫ (x : Config 18), g x * HH g x -/ linarith
theorem improve {ψ : ℕ → Fn} (t : ∀ n, TP (ψ n)) (h : ∀ n, QQ (ψ n) ≤ rr n) : ∃ φ : ℕ → Fn, (∀ n, TP (φ n)) ∧ OO rr (fun n x => φ n x-ψ n x) ∧ OO rr fun n => HH (φ n) := by
  obtain ⟨c,c1,H⟩ := dense1
  --> c : ℝ;  c1 : c ≥ 1
  --> H : ∀ (F : ℕ → Config 18 → ℝ) (r : ℕ → ℝ), (∀ (n : ℕ), Decays₂ (F n)) → (∀ (n : ℕ), Pauli 9 (F n)) → (∀ (n : ℕ), 0 < r n) → ∃ Z, (∀ (n : ℕ), TP (Z n)) ∧ OO r fun n x => HH (Z n) x + c * Z n x - F n x
  obtain ⟨Z,z,o⟩ := H (fun n x => c*ψ n x) rr (fun n => ((t n).cm c).1.decays₂) (fun n => ((t n).cm c).2) rr0
  --> Z : ℕ → Config 18 → ℝ;  z : ∀ (n : ℕ), TP (Z n)
  --> o : OO rr fun n x => HH (Z n) x + c * Z n x - c * ψ n x
  obtain ⟨C,C0,k⟩ := o.b
  --> C : ℝ;  C0 : C ≥ 0
  --> k : ∀ (n : ℕ), ∫ (x : Config 18), (HH (Z n) x + c * Z n x - c * ψ n x) ^ 2 ≤ C * rr n
  have : OO rr fun n x => Z n x-ψ n x := ⟨fun n => ((z n).1.sub (t n).1).decays₂,C+1,by linarith,fun n => by linarith [apri c1 (z n) (t n),k n,h n]⟩
  exact ⟨Z,z,this,(o.sub (this.cm c)).eq fun _ _ => by ring⟩
theorem stp (h : system.IsState f) : TP f := ⟨⟨h.1,h.2.1⟩,h.2.2.1⟩
theorem sqq (h : system.IsState f) : system.energy f-system.groundEnergy = QQ f := by rw [QQ_eq (stp h).1,h.2.2.2,mul_one]
theorem TP.norm (h : TP f) (p : 0 < ∫ x, f x^2) : ∃ a : ℝ, 0 < a ∧ a^2*(∫ x, f x^2) = 1 ∧ system.IsState fun x => a*f x := by
  have e : ((√(∫ x, f x^2))⁻¹)^2*(∫ x, f x^2) = 1 := by rw [inv_pow,Real.sq_sqrt p.le,inv_mul_cancel₀ p.ne']
  exact ⟨_,by positivity,e,(h.cm _).1.1,(h.cm _).1.2,(h.cm _).2,by simpa only [mul_pow,integral_const_mul] using e⟩
theorem scs (h : system.IsState f) (k : MemLp g 2) : (∫ x, g x*f x)^2 ≤ ∫ x, g x^2 := by simpa [h.2.2.2] using cauchy_schwarz k (stp h).1.memLp
theorem res0 (s0 : 0 < s) (u) : 0 ≤ system.resolvent s u := Real.sSup_nonneg (by
  --> ⊢ ∀ x ∈ (fun φ => (∫ (x : Fin 18 → Space), u x * φ x) ^ 2 / (system.energy φ - system.groundEnergy + s)) '' {φ | system.IsState φ}, 0 ≤ x
  rintro _ ⟨f,h,rfl⟩; have := QQ0 (stp h); simp only [sqq h]; /-> f : (Fin 18 → Space) → ℝ;  h : f ∈ {φ | system.IsState φ};  this : 0 ≤ QQ f  ⊢ 0 ≤ (∫ (x : Fin 18 → Space), u x * f x) ^ 2 / (QQ f + s) -/ positivity)
theorem res_ge (s0 : 0 < s) (hu : Test u) (hg : TP g) : (∫ x, u x*g x)^2 ≤ system.resolvent s u*(QQ g+s*∫ x, g x^2) := by
  rcases (sq0 g).eq_or_lt with p|p
  --> p : 0 = ∫ (x : Config 18), g x ^ 2
  · have := cauchy_schwarz hu.memLp hg.1.memLp
    --> this : (∫ (x : Config 18), u x * g x) ^ 2 ≤ (∫ (x : Config 18), u x ^ 2) * ∫ (x : Config 18), g x ^ 2
    rw [← p] at this ⊢; /-> this : (∫ (x : Config 18), u x * g x) ^ 2 ≤ (∫ (x : Config 18), u x ^ 2) * 0  ⊢ (∫ (x : Config 18), u x * g x) ^ 2 ≤ system.resolvent s u * (QQ g + s * 0) -/ nlinarith [res0 s0 u,QQ0 hg]
  --> p : 0 < ∫ (x : Config 18), g x ^ 2
  obtain ⟨a,a0,e,h⟩ := hg.norm p
  --> a : ℝ;  a0 : 0 < a;  e : a ^ 2 * ∫ (x : Config 18), g x ^ 2 = 1;  h : system.IsState fun x => a * g x
  have : _ ≤ system.resolvent s u := le_csSup ⟨(∫ x, u x^2)/s,by
    --> ⊢ (∫ (x : Config 18), u x ^ 2) / s ∈ upperBounds ((fun φ => (∫ (x : Fin 18 → Space), u x * φ x) ^ 2 / (system.energy φ - system.groundEnergy + s)) '' {φ | system.IsState φ})
    rintro _ ⟨f,h,rfl⟩; simp only [sqq h]; exact div_le_div₀ (sq0 _) (scs h hu.memLp) s0 (by linarith [QQ0 (stp h)])⟩ ⟨_,h,rfl⟩
  --> this : ((fun φ => (∫ (x : Fin 18 → Space), u x * φ x) ^ 2 / (system.energy φ - system.groundEnergy + s)) fun x => a * g x) ≤ system.resolvent s u
  have q := QQ0 hg
  --> q : 0 ≤ QQ g
  simp only [sqq h,QQ_cm hg.1,mul_left_comm _ a,integral_const_mul] at this
  --> this : (a * ∫ (a : Fin 18 → Space), u a * g a) ^ 2 / (a ^ 2 * QQ g + s) ≤ system.resolvent s u
  rw [div_le_iff₀ (by positivity)] at this
  --> this : (a * ∫ (a : Fin 18 → Space), u a * g a) ^ 2 ≤ system.resolvent s u * (a ^ 2 * QQ g + s)
  apply le_of_mul_le_mul_left _ (pow_pos a0 2)
  --> ⊢ a ^ 2 * (∫ (x : Config 18), u x * g x) ^ 2 ≤ a ^ 2 * (system.resolvent s u * …)
  linear_combination this-system.resolvent s u*s*e
theorem res_le (s0 : 0 < s) (hu : Test u) (hw : TP w) (a : ℝ) : system.resolvent s (fun x => a*u x) ≤ a^2*(QQ w+(∫ x, (u x-HH w x)^2)/s) := by
  have q := QQ0 hw; have tw := hw.1
  --> q : 0 ≤ QQ w;  tw : Test w
  refine Real.sSup_le ?_ (by positivity)
  --> ⊢ ∀ x ∈ (fun φ => (∫ (x : Fin 18 → Space), (fun x => a * u x) x * φ x) ^ 2 / (system.energy φ - system.groundEnergy + s)) '' {φ | system.IsState φ}, x ≤ …
  rintro _ ⟨f,h,rfl⟩
  --> f : (Fin 18 → Space) → ℝ;  h : f ∈ {φ | system.IsState φ}
  --> ⊢ (fun φ => (∫ (x : Fin 18 → Space), (fun x => a * u x) x * φ x) ^ 2 / (system.energy φ - system.groundEnergy + s)) f ≤ a ^ 2 * (QQ w + (∫ (x : Config 18), (u x - HH w x) ^ 2) / s)
  have p := QQ0 (stp h); have tf := (stp h).1
  --> p : 0 ≤ QQ f;  tf : Test f
  simp only [sqq h,mul_assoc,integral_const_mul,mul_pow,mul_div_assoc]; gcongr
  --> ⊢ (∫ (a : Fin 18 → Space), u a * f a) ^ 2 / (QQ f + s) ≤ QQ w + (∫ (x : Config 18), (u x - HH w x) ^ 2) / s
  have H (t : ℝ) : 0 ≤ (QQ f+s)*(t*t)+(2*∫ x, u x*f x)*t+(QQ w+(∫ x, (u x-HH w x)^2)/s) := by
    have a := QQ0 ((stp h).lin hw t 1); rw [QQ_lin tf tw] at a
    --> a : 0 ≤ (t ^ 2 * QQ f + 2 * t * 1 * ∫ (x : Config 18), f x * HH w x) + 1 ^ 2 * QQ w
    have : 0 ≤ ∫ x, (s*t^2*f x^2+2*t*(u x*f x)-2*t*(f x*HH w x)+(u x-HH w x)^2/s) := integral_nonneg fun x =>
      (show 0 ≤ (s*t*f x+u x-HH w x)^2/s by positivity).trans_eq (by field_simp; /-> x : Fin 18 → Space  ⊢ (s * t * f x + u x - HH w x) ^ 2 = s * t * f x * (s * t * f x + u x * 2 - HH w x * 2) + (u x - HH w x) ^ 2 -/ ring)
    isplit at this; rw [h.2.2.2] at this; /-> this : 0 ≤ ((s * t ^ 2 * 1 + 2 * t * ∫ (a : Fin 18 → Space), u a * f a) - 2 * t * ∫ (a : Fin 18 → Space), f a * HH w a) + (∫ (a : Fin 18 → Space), (u a - HH w a) ^ 2) / s -/ linarith
  have := discrim_le_zero H
  --> this : discrim (QQ f + s) (2 * ∫ (x : Config 18), u x * f x) (QQ w + (∫ (x : Config 18), (u x - HH w x) ^ 2) / s) ≤ 0
  rw [div_le_iff₀ (by positivity)]; unfold discrim at this; /-> this : (2 * ∫ (x : Config 18), u x * f x) ^ 2 - 4 * (QQ f + s) * … ≤ 0  ⊢ (∫ (a : Fin 18 → Space), u a * f a) ^ 2 ≤ (QQ w + (∫ (x : Config 18), (u x - HH w x) ^ 2) / s) * (QQ f + s) -/ linarith
def RS (s : ℝ) (g : Fn) := sSup ((fun φ => 2*(∫ x, g x*φ x)^2/(system.energy φ-system.groundEnergy+7.5^2*system.resolvent s φ)) '' {φ | system.IsState φ})
theorem RS0 (s0 : 0 < s) (u) : 0 ≤ RS s u := Real.sSup_nonneg (by
  --> ⊢ ∀ x ∈ (fun φ => 2 * (∫ (x : Config 18), u x * φ x) ^ 2 / (system.energy φ - system.groundEnergy + 7.5 ^ 2 * system.resolvent s φ)) '' {φ | system.IsState φ}, 0 ≤ x
  rintro _ ⟨f,h,rfl⟩; have := QQ0 (stp h); have := res0 s0 f; simp only [sqq h]; /-> f : (Fin 18 → Space) → ℝ;  h : f ∈ {φ | system.IsState φ};  this✝ : 0 ≤ QQ f;  this : 0 ≤ system.resolvent s f  ⊢ 0 ≤ 2 * (∫ (x : Config 18), u x * f x) ^ 2 / (QQ f + 7.5 ^ 2 * system.resolvent s f) -/ positivity)
theorem res_one (s0 : 0 < s) (h : system.IsState f) : 1 ≤ system.resolvent s f*(QQ f+s) := by
  simpa [← sq,h.2.2.2] using res_ge s0 (stp h).1 (stp h)
theorem res_pos (s0 : 0 < s) (h : system.IsState f) : 0 < system.resolvent s f := (res0 s0 f).lt_of_ne fun e => by
  --> ⊢ False
  have := res_one s0 h; rw [← e] at this; /-> this : 1 ≤ 0 * (QQ f + s) -/ linarith
theorem RS_ge (s0 : 0 < s) (hg : Test g) (hu : TP u) (hw : TP w) (t : ℝ) :
    4*t*(∫ x, g x*u x)-2*t^2*(QQ u+7.5^2*(QQ w+(∫ x, (u x-HH w x)^2)/s)) ≤ RS s g := by
  have q := QQ0 hu; have q' := QQ0 hw
  --> q : 0 ≤ QQ u;  q' : 0 ≤ QQ w
  rcases (sq0 u).eq_or_lt with p|p
  --> p : 0 = ∫ (x : Config 18), u x ^ 2
  · have := cauchy_schwarz hg.memLp hu.1.memLp
    --> this : (∫ (x : Config 18), g x * u x) ^ 2 ≤ (∫ (x : Config 18), g x ^ 2) * ∫ (x : Config 18), u x ^ 2
    rw [← p,mul_zero,sq_nonpos_iff] at this; rw [this]; refine le_trans ?_ (RS0 s0 g)
    --> this : ∫ (x : Config 18), g x * u x = 0
    --> ⊢ 4 * t * 0 - 2 * t ^ 2 * (QQ u + 7.5 ^ 2 * (QQ w + (∫ (x : Config 18), (u x - HH w x) ^ 2) / s)) ≤ 0
    rw [mul_zero,sub_nonpos]; /-> ⊢ 0 ≤ 2 * t ^ 2 * (QQ u + 7.5 ^ 2 * (QQ w + (∫ (x : Config 18), (u x - HH w x) ^ 2) / s)) -/ positivity
  --> p : 0 < ∫ (x : Config 18), u x ^ 2
  obtain ⟨a,a0,e,h⟩ := hu.norm p
  --> a : ℝ;  a0 : 0 < a;  e : a ^ 2 * ∫ (x : Config 18), u x ^ 2 = 1;  h : system.IsState fun x => a * u x
  refine le_trans ?_ (le_csSup ⟨2*(∫ x, g x^2)/(1/(1+s)),?_⟩ ⟨_,h,rfl⟩)
  --> ⊢ … ≤ (fun φ => 2 * (∫ (x : Config 18), g x * φ x) ^ 2 / (system.energy φ - system.groundEnergy + 7.5 ^ 2 * system.resolvent s φ)) fun x => a * u x
  · have l := res_le s0 hu.1 hw a; have := res_pos s0 h
    --> l : (system.resolvent s fun x => a * u x) ≤ a ^ 2 * (QQ w + (∫ (x : Config 18), (u x - HH w x) ^ 2) / s)
    --> this : 0 < system.resolvent s fun x => a * u x
    simp only [sqq h,QQ_cm hu.1,mul_left_comm _ a,integral_const_mul]
    --> ⊢ … ≤ 2 * (a * ∫ (a : Config 18), g a * u a) ^ 2 / (a ^ 2 * QQ u + 7.5 ^ 2 * system.resolvent s fun x => a * u x)
    generalize system.resolvent s _ = R at *
    --> R : ℝ;  l : R ≤ a ^ 2 * (QQ w + (∫ (x : Config 18), (u x - HH w x) ^ 2) / s);  this : 0 < R
    --> ⊢ … ≤ … / (a ^ 2 * QQ u + 7.5 ^ 2 * R)
    have k : (a^2*QQ u+7.5^2*R)/a^2 ≤ QQ u+7.5^2*(QQ w+(∫ x, (u x-HH w x)^2)/s) := by rw [div_le_iff₀ (by positivity)]; /-> ⊢ a ^ 2 * QQ u + 7.5 ^ 2 * R ≤ (QQ u + 7.5 ^ 2 * (QQ w + (∫ (x : Config 18), (u x - HH w x) ^ 2) / s)) * a ^ 2 -/ linarith
    have D0 : 0 < a^2*QQ u+7.5^2*R := by positivity
    generalize a^2*QQ u+7.5^2*R = D at *; generalize (∫ x, g x*u x) = X
    --> D : ℝ;  k : D / a ^ 2 ≤ QQ u + 7.5 ^ 2 * (QQ w + (∫ (x : Config 18), (u x - HH w x) ^ 2) / s)
    --> D0 : 0 < D;  X : ℝ  ⊢ 4 * t * X - … ≤ 2 * (a * X) ^ 2 / D
    grw [← k]; field_simp; /-> ⊢ t * D * (4 * X * a ^ 2 - t * 2 * D) ≤ X ^ 2 * 2 * a ^ 4 -/ nlinarith [sq_nonneg (a^2*X-t*D)]
  --> ⊢ (2 * ∫ (x : Config 18), g x ^ 2) / (1 / (1 + s)) ∈ upperBounds ((fun φ => 2 * (∫ (x : Config 18), g x * φ x) ^ 2 / (system.energy φ - system.groundEnergy + 7.5 ^ 2 * system.resolvent s φ)) '' {φ | system.IsState φ})
  · rintro _ ⟨f,h,rfl⟩; simp only [sqq h]
    --> f : (Fin 18 → Space) → ℝ;  h : f ∈ {φ | system.IsState φ}
    --> ⊢ 2 * (∫ (x : Config 18), g x * f x) ^ 2 / (QQ f + 7.5 ^ 2 * system.resolvent s f) ≤ …
    refine div_le_div₀ (by positivity) (by linarith [scs h hg.memLp]) (by positivity) ?_
    --> ⊢ 1 / (1 + s) ≤ QQ f + 7.5 ^ 2 * system.resolvent s f
    have := res_one s0 h; have := res0 s0 f; have := QQ0 (stp h)
    --> this✝¹ : 1 ≤ system.resolvent s f * (QQ f + s);  this✝ : 0 ≤ system.resolvent s f;  this : 0 ≤ QQ f
    rw [div_le_iff₀ (by positivity)]; /-> ⊢ 1 ≤ (QQ f + 7.5 ^ 2 * system.resolvent s f) * (1 + s) -/ rcases le_total 1 (QQ f) with k|k <;> nlinarith
theorem resp_le (hg : TP g) : system.response 7.5 g ≤ 0.0355402*QQ g+0.0000009222*∫ x, g x^2 := by
  have s0 : (0:ℝ) < 1/10^10 := by norm_num
  have := QQ0 hg; have := sq0 g
  --> this✝ : 0 ≤ QQ g;  this : 0 ≤ ∫ (x : Config 18), g x ^ 2
  refine le_trans (b := RS (1/10^10) g) (ciInf_le (f := fun s : Set.Ioi (0:ℝ) => RS s g) ⟨0,by rintro _ ⟨s,rfl⟩; exact RS0 s.2 g⟩ ⟨_,s0⟩) (Real.sSup_le ?_ (by positivity))
  --> ⊢ ∀ x ∈ (fun φ => 2 * (∫ (x : Config 18), g x * φ x) ^ 2 / (system.energy φ - system.groundEnergy + 7.5 ^ 2 * system.resolvent (1 / 10 ^ 10) φ)) '' {φ | system.IsState φ}, x ≤ …
  rintro _ ⟨f,h,rfl⟩; simp only [sqq h]
  --> f : (Fin 18 → Space) → ℝ;  h : f ∈ {φ | system.IsState φ}
  --> ⊢ 2 * (∫ (x : Config 18), g x * f x) ^ 2 / (QQ f + 7.5 ^ 2 * system.resolvent (1 / 10 ^ 10) f) ≤ …
  have a := res_one s0 h; have b := res_pos s0 h; have c := res_ge s0 (stp h).1 hg; have d := scs h hg.1.memLp; have q := QQ0 (stp h)
  --> a : 1 ≤ system.resolvent (1 / 10 ^ 10) f * (QQ f + 1 / 10 ^ 10)
  --> b : 0 < system.resolvent (1 / 10 ^ 10) f
  --> c : (∫ (x : Config 18), f x * g x) ^ 2 ≤ system.resolvent (1 / 10 ^ 10) f * (QQ g + 1 / 10 ^ 10 * ∫ (x : Config 18), g x ^ 2)
  --> d : (∫ (x : Config 18), g x * f x) ^ 2 ≤ ∫ (x : Config 18), g x ^ 2;  q : 0 ≤ QQ f
  simp only [mul_comm (f _)] at c
  --> c : (∫ (x : Config 18), g x * f x) ^ 2 ≤ …
  generalize system.resolvent _ _ = R at *; generalize (∫ x, g x*f x) = X at *; generalize (∫ x, g x^2) = G at *
  --> R : ℝ;  a : 1 ≤ R * (QQ f + 1 / 10 ^ 10);  b : 0 < R;  X G : ℝ;  this : 0 ≤ G;  d : X ^ 2 ≤ G
  --> c : X ^ 2 ≤ R * (QQ g + 1 / 10 ^ 10 * G)
  --> ⊢ 2 * X ^ 2 / (QQ f + 7.5 ^ 2 * R) ≤ 355402e-7 * QQ g + 9222e-10 * G
  have e : 56.2419*R+0.1799999 ≤ QQ f+7.5^2*R := le_of_mul_le_mul_left (by nlinarith [sq_nonneg (0.09*R-1)]) b
  rw [div_le_iff₀ (by positivity)]; grw [← e]
  --> ⊢ 2 * X ^ 2 ≤ (355402e-7 * QQ g + 9222e-10 * G) * (56.2419 * R + 0.1799999)
  apply le_of_mul_le_mul_left _ b
  --> ⊢ R * (2 * X ^ 2) ≤ R * ((355402e-7 * QQ g + 9222e-10 * G) * (56.2419 * R + 0.1799999))
  have k : (0.0355402+0.000000922*R)*X^2 ≤ R*(0.0355402*QQ g+0.0000009222*G) := by nlinarith
  have m : 2*R ≤ (0.0355402+0.000000922*R)*(56.2419*R+0.1799999) := by nlinarith [sq_nonneg (R-11.11)]
  linarith [mul_le_mul_of_nonneg_right m (sq_nonneg X),mul_le_mul_of_nonneg_right k (show 0 ≤ 56.2419*R+0.1799999 by positivity)]
theorem resp_ge {G G' U W : ℕ → Fn} (hg : ∀ n, Test (G n)) (hu : ∀ n, TP (U n)) (hw : ∀ n, TP (W n))
    (og : O1 G) (ou : O1 U) (ow : O1 W) (od : OO rr fun n x => G n x-G' n x) (oe : OO rr fun n x => U n x-HH (W n) x) (t : ℝ) :
    ∃ e : ℕ → ℝ, Tendsto e atTop (𝓝 0) ∧ ∀ n, 4*t*(∫ x, G' n x*U n x)-2*t^2*(QQ (U n)+7.5^2*∫ x, W n x*U n x)+e n ≤ system.response 7.5 (G n) := by
  have this (n) : ∃ s : Set.Ioi (0:ℝ), RS s (G n) < system.response 7.5 (G n)+rr n := exists_lt_of_ciInf_lt (lt_add_of_pos_right _ (rr0 n))
  choose s hs using this
  --> s : ℕ → ↑(Set.Ioi 0);  hs : ∀ (n : ℕ), RS (↑(s n)) (G n) < system.response 7.5 (G n) + rr n
  obtain ⟨c,c1,H⟩ := dense1
  --> c : ℝ;  c1 : c ≥ 1
  --> H : ∀ (F : ℕ → Config 18 → ℝ) (r : ℕ → ℝ), (∀ (n : ℕ), Decays₂ (F n)) → (∀ (n : ℕ), Pauli 9 (F n)) → (∀ (n : ℕ), 0 < r n) → ∃ Z, (∀ (n : ℕ), TP (Z n)) ∧ OO r fun n x => HH (Z n) x + c * Z n x - F n x
  obtain ⟨Z,z,o⟩ := H _ (fun n => min (rr n) (rr n*s n)) oe.d (fun n i j p q x => by simp only [(hu n).2 i j p q,(hw n).hh i j p q]; ring) fun n => lt_min (rr0 n) (mul_pos (rr0 n) (s n).2)
  --> Z : ℕ → Config 18 → ℝ;  z : ∀ (n : ℕ), TP (Z n)
  --> o : OO (fun n => min (rr n) (rr n * ↑(s n))) fun n x => HH (Z n) x + c * Z n x - (U n x - HH (W n) x)
  have o1 := o.le fun _ => min_le_left _ _
  --> o1 : OO rr fun n x => HH (Z n) x + c * Z n x - (U n x - HH (W n) x)
  have o2 := o1.add oe; simp only [sub_add_cancel] at o2
  --> o2 : OO rr fun n x => HH (Z n) x + c * Z n x
  have oz : OO rr Z := ⟨fun n => (z n).1.decays₂,o2.b.imp fun C h => ⟨h.1,fun n => le_trans (by simpa [QQ] using apri c1 (z n) ((z n).cm 0)) (h.2 n)⟩⟩
  have oh : OO rr fun n => HH (Z n) := (o2.sub (oz.cm c)).eq fun _ _ => by ring
  obtain ⟨C,-,k⟩ := (o.le fun _ => min_le_right _ _).b
  --> C : ℝ
  --> k : ∀ (n : ℕ), ∫ (x : Config 18), (HH (Z n) x + c * Z n x - (U n x - HH (W n) x)) ^ 2 ≤ C * (rr n * ↑(s n))
  have L := ((((od.lim ou).sub ((oz.lim og).const_mul c)).const_mul (4*t)).sub (((((oh.lim oz.o1).const_mul (c^2+7.5^2)).sub ((oh.lim ou).const_mul (2*c))).add (((((oh.lim ow).const_mul 2).sub (oe.lim ow)).add (rrt.const_mul C)).const_mul (7.5^2))).const_mul (2*t^2))).sub rrt
  simp only [mul_zero,sub_zero,add_zero] at L
  --> L : Tendsto (fun x => 4 * t * ((∫ (x_1 : Config 18), U x x_1 * (G x x_1 - G' x x_1)) - c * ∫ (x_1 : Config 18), G x x_1 * Z x x_1) - 2 * t ^ 2 * ((((c ^ 2 + 7.5 ^ 2) * ∫ (x_1 : Config 18), Z x x_1 * HH (Z x) x_1) - 2 * c * ∫ (x_1 : Config 18), U x x_1 * HH (Z x) x_1) + 7.5 ^ 2 * (((2 * ∫ (x_1 : Config 18), W x x_1 * HH (Z x) x_1) - ∫ (x_1 : Config 18), W x x_1 * (U x x_1 - HH (W x) x_1)) + C * rr x)) - rr x) atTop (𝓝 0)
  refine ⟨_,L,fun n => ?_⟩
  --> n : ℕ
  --> ⊢ … + (4 * t * ((∫ (x : Config 18), U n x * (G n x - G' n x)) - c * ∫ (x : Config 18), G n x * Z n x) - 2 * t ^ 2 * ((((c ^ 2 + 7.5 ^ 2) * ∫ (x : Config 18), Z n x * HH (Z n) x) - 2 * c * ∫ (x : Config 18), U n x * HH (Z n) x) + 7.5 ^ 2 * (((2 * ∫ (x : Config 18), W n x * HH (Z n) x) - ∫ (x : Config 18), W n x * (U n x - HH (W n) x)) + C * rr n)) - rr n) ≤ system.response 7.5 (G n)
  have s0 : (0:ℝ) < s n := (s n).2
  have a := (RS_ge s0 (hg n) ((hu n).lin (z n) 1 (-c)) ((hw n).lin (z n) 1 1) t).trans (hs n).le
  --> a : (4 * t * ∫ (x : Config 18), G n x * (1 * U n x + -c * Z n x)) - 2 * t ^ 2 * ((QQ fun x => 1 * U n x + -c * Z n x) + 7.5 ^ 2 * ((QQ fun x => 1 * W n x + 1 * Z n x) + (∫ (x : Config 18), (1 * U n x + -c * Z n x - HH (fun x => 1 * W n x + 1 * Z n x) x) ^ 2) / ↑(s n))) ≤ system.response 7.5 (G n) + rr n
  have tu := (hu n).1; have tw := (hw n).1; have tz := (z n).1; have tg := hg n
  --> tu : Test (U n);  tw : Test (W n);  tz : Test (Z n);  tg : Test (G n)
  have tg' : Decays₂ (G' n) := by simpa using tg.decays₂.sub (od.d n)
  have b : (∫ x, (1*U n x+ -c*Z n x-HH (fun x => 1*W n x+1*Z n x) x)^2)/s n ≤ C*rr n := by
    rw [div_le_iff₀ s0,mul_assoc]; /-> ⊢ ∫ (x : Config 18), (1 * U n x + -c * Z n x - HH (fun x => 1 * W n x + 1 * Z n x) x) ^ 2 ≤ C * (rr n * ↑(s n)) -/ exact (icongr fun x => by rw [HH_lin tw tz]; ring).trans_le (k n)
  grw [b] at a
  --> a : … - 2 * t ^ 2 * (… + 7.5 ^ 2 * ((QQ fun x => 1 * W n x + 1 * Z n x) + C * rr n)) ≤ system.response 7.5 (G n) + rr n
  rw [QQ_lin tu tz,QQ_lin tw tz] at a
  --> a : … - 2 * t ^ 2 * ((1 ^ 2 * QQ (U n) + 2 * 1 * -c * ∫ (x : Config 18), U n x * HH (Z n) x) + (-c) ^ 2 * QQ (Z n) + 7.5 ^ 2 * ((1 ^ 2 * QQ (W n) + 2 * 1 * 1 * ∫ (x : Config 18), W n x * HH (Z n) x) + 1 ^ 2 * QQ (Z n) + C * rr n)) ≤ system.response 7.5 (G n) + rr n
  simp only [QQ,mul_add,mul_sub,one_mul,mul_left_comm (G n _),mul_comm (U n _) (G n _),mul_comm (U n _) (G' n _)] at a ⊢
  isplit at a ⊢; linarith
end QM
end
end

-- Module C
section
noncomputable section
namespace QM
open Filter Topology Finset
set_option maxHeartbeats 2000000
notation "F1" => Space → ℝ
notation "Vf" => Fin 3 → Space → ℝ
def gr (F : F1) : Vf := fun k => pd (unit k) F
def dv (ξ : Vf) : F1 := fun y => ∑ k, pd (unit k) (ξ k) y
def SF (F : F1) : Fn := fun x => ∑ i, F (x i)
def bb (ξ : Vf) (f : Fn) : Fn := fun x => ∑ i, ∑ k, ξ k (x i)*pd (unitOf i k) f x
def BB (ξ : Vf) (f : Fn) : Fn := fun x => bb ξ f x+SF (dv ξ) x/2*f x
def ze (ξ : Vf) : Vf := fun k y => ∑ l, ξ l y*pd (unit l) (ξ k) y
variable {f g : Fn} {ξ : Vf} {F A : F1} {x : Config 18}
@[fun_prop] theorem sgr (h : Sm F) (k) : Sm (gr F k) := sm_pd h _
@[fun_prop] theorem sdv (h : ∀ k, Sm (ξ k)) : Sm (dv ξ) := by unfold dv; /-> ⊢ ContDiff ℝ ↑⊤ fun y => ∑ k, pd (unit k) (ξ k) y -/ fun_prop
@[fun_prop] theorem sze (h : ∀ k, Sm (ξ k)) (k) : Sm (ze ξ k) := by unfold ze; /-> ⊢ ContDiff ℝ ↑⊤ fun y => ∑ l, ξ l y * pd (unit l) (ξ k) y -/ fun_prop
@[fun_prop] theorem sSF (h : Sm F) : Sm (SF F) := by unfold SF; /-> ⊢ ContDiff ℝ ↑⊤ fun x => ∑ i, F (x i) -/ fun_prop
@[fun_prop] theorem sbb (h : ∀ k, Sm (ξ k)) (t : Sm f) : Sm (bb ξ f) := by unfold bb; /-> ⊢ ContDiff ℝ ↑⊤ fun x => ∑ i, ∑ k, ξ k (x i) * pd (unitOf i k) f x -/ fun_prop
@[fun_prop] theorem tbb (h : ∀ k, Sm (ξ k)) (t : Test f) : Test (bb ξ f) := by unfold bb; /-> ⊢ Test fun x => ∑ i, ∑ k, ξ k (x i) * pd (unitOf i k) f x -/ fun_prop
@[fun_prop] theorem tBB (h : ∀ k, Sm (ξ k)) (t : Test f) : Test (BB ξ f) := by unfold BB; /-> ⊢ Test fun x => bb ξ f x + SF (dv ξ) x / 2 * f x -/ fun_prop
theorem ppar (h : Sm F) (i j : Fin 18) (k) : pd (unitOf i k) (fun x => F (x j)) x = if j = i then pd (unit k) F (x j) else 0 := pd_particle i j k (sm_diff h _)
theorem pSF (h : Sm F) (i k) : pd (unitOf i k) (SF F) x = pd (unit k) F (x i) := by unfold SF; pds [ppar h]; /-> ⊢ (∑ x_1, if x_1 = i then pd (unit k) F (x x_1) else 0) = pd (unit k) F (x i) -/ simp
theorem bb_pd (ξ f x) : bb ξ f x = pd (∑ i, ∑ k, ξ k (x i) • unitOf i k) f x := by simp [bb,pd]
theorem bb_par (h : Sm F) (i) : bb ξ (fun x => F (x i)) x = ∑ k, ξ k (x i)*pd (unit k) F (x i) := by simp [bb,ppar h]
theorem bb_mul (h : Sm f) (k : Sm g) : bb ξ (fun x => f x*g x) x = bb ξ f x*g x+f x*bb ξ g x := by simp only [bb_pd]; /-> ⊢ pd (∑ i, ∑ k, ξ k (x i) • unitOf i k) (fun x => f x * g x) x = pd (∑ i, ∑ k, ξ k (x i) • unitOf i k) f x * g x + f x * pd (∑ i, ∑ k, ξ k (x i) • unitOf i k) g x -/ pds []
def Nul (f : Fn) := Test f ∧ ∫ x, f x = 0
theorem Nul.add (h : Nul f) (k : Nul g) : Nul fun x => f x+g x := ⟨h.1.add k.1,by rw [integral_add h.1.integrable k.1.integrable,h.2,k.2,add_zero]⟩
theorem Nul.cm (h : Nul f) (c : ℝ) : Nul fun x => c*f x := ⟨h.1.const_mul c,by simp [integral_const_mul,h.2]⟩
theorem Nul.sum {n} {f : Fin n → Fn} (h : ∀ i, Nul (f i)) : Nul fun x => ∑ i, f i x := ⟨Test.sum _ fun i _ => (h i).1,by rw [integral_finsetSum _ fun i _ => (h i).1.integrable]; /-> ⊢ ∑ i, ∫ (a : Config 18), f i a = 0 -/ simp [(h _).2]⟩
theorem Nul.eq (h : Nul f) (e : ∀ x, g x = f x) : Nul g := by rwa [funext e]
theorem Nul.int {u : Fn} (h : Nul u) (t : Test g) (e : ∀ x, f x = g x+u x) : ∫ x, f x = ∫ x, g x := by
  rw [icongr e,integral_add t.integrable h.1.integrable,h.2,add_zero]
theorem nul_par (h : Sm F) (t : Test f) (i k) : Nul fun x => F (x i)*pd (unitOf i k) f x+pd (unit k) F (x i)*f x := by
  have a : Test fun x => F (x i)*f x := by fun_prop
  exact Nul.eq ⟨a.pd (unitOf i k),integral_pd a.trial _⟩ fun x => by pds [ppar h]; /-> x : Config 18  ⊢ … = (if True then pd (unit k) F (x i) else 0) * f x + F (x i) * pd (unitOf i k) f x -/ simp [add_comm]
theorem nul_sq (h : Sm F) (t : Test f) (i k) : Nul fun x => 2*F (x i)*f x*pd (unitOf i k) f x+pd (unit k) F (x i)*f x^2 :=
  (nul_par h (t.pow 2) i k).eq fun x => by pds []; /-> ⊢ 2 * F (x i) * f x * pd (unitOf i k) f x + pd (unit k) F (x i) * f x ^ 2 = F (x i) * (↑2 * f x ^ (2 - 1) * pd (unitOf i k) f x) + pd (unit k) F (x i) * f x ^ 2 -/ ring
theorem nulB {a : Fn} (h : ∀ k, Sm (ξ k)) (s : Sm a) (t : Test f) (u : Test g) : Nul fun x => bb ξ a x*(f x*g x)+a x*(BB ξ f x*g x+f x*BB ξ g x) := by
  refine (Nul.sum fun i => Nul.sum fun k => nul_par (h k) ((t.mul_smooth u.1).smooth_mul s) i k).eq fun x => ?_
  --> x : Config 18
  --> ⊢ … = ∑ i, ∑ i_1, (ξ i_1 (x i) * pd (unitOf i i_1) (fun x => a x * (f x * g x)) x + pd (unit i_1) (ξ i_1) (x i) * (a x * (f x * g x)))
  simp only [sum_add_distrib,← sum_mul]
  --> ⊢ … = ∑ x_1, ∑ x_2, ξ x_2 (x x_1) * pd (unitOf x_1 x_2) (fun x => a x * (f x * g x)) x + (∑ i, ∑ i_1, pd (unit i_1) (ξ i_1) (x i)) * (a x * (f x * g x))
  change _ = bb ξ _ x+SF (dv ξ) x*_
  --> ⊢ … = bb ξ (fun x => a x * (f x * g x)) x + SF (dv ξ) x * (a x * (f x * g x))
  rw [bb_mul s (t.1.mul u.1),bb_mul t.1 u.1]; unfold BB; /-> ⊢ bb ξ a x * (f x * g x) + a x * ((bb ξ f x + SF (dv ξ) x / 2 * f x) * g x + f x * (bb ξ g x + SF (dv ξ) x / 2 * g x)) = bb ξ a x * (f x * g x) + a x * (bb ξ f x * g x + f x * bb ξ g x) + SF (dv ξ) x * (a x * (f x * g x)) -/ ring
theorem nulP (h : ∀ k, Sm (ξ k)) (s : Sm F) (t : Test f) (u : Test g) (i) : Nul fun x => (∑ k, ξ k (x i)*pd (unit k) F (x i))*(f x*g x)+F (x i)*(BB ξ f x*g x+f x*BB ξ g x) := by
  simpa only [bb_par s] using nulB (a := fun x => F (x i)) h (by fun_prop) t u
theorem nul1 (h : ∀ k, Sm (ξ k)) (t : Test f) (u : Test g) : Nul fun x => BB ξ f x*g x+f x*BB ξ g x := by
  simpa [pd_const] using nulP (F := fun _ => 1) h contDiff_const t u 0
theorem pBB (h : ∀ k, Sm (ξ k)) (t : Test f) (i k) : pd (unitOf i k) (BB ξ f) x = BB ξ (pd (unitOf i k) f) x+(∑ l, pd (unit k) (ξ l) (x i)*pd (unitOf i l) f x)+pd (unit k) (dv ξ) (x i)/2*f x := by
  have : pd (unitOf i k) (bb ξ f) x = (∑ l, pd (unit k) (ξ l) (x i)*pd (unitOf i l) f x)+bb ξ (pd (unitOf i k) f) x := by
    unfold bb; pds [ppar (h _)]
    --> ⊢ ∑ x_1, ∑ x_2, ((if x_1 = i then pd (unit k) (ξ x_2) (x x_1) else 0) * pd (unitOf x_1 x_2) f x + ξ x_2 (x x_1) * pd (unitOf i k) (pd (unitOf x_1 x_2) f) x) = … + ∑ i_1, ∑ k_1, ξ k_1 (x i_1) * pd (unitOf i_1 k_1) (pd (unitOf i k) f) x
    simp [sum_add_distrib,pd_comm (v := unitOf i k) t.1]
  unfold BB; pds [this,pSF (sdv h)]; /-> ⊢ … + bb ξ (pd (unitOf i k) f) x + (pd (unit k) (dv ξ) (x i) / 2 * f x + SF (dv ξ) x / 2 * pd (unitOf i k) f x) = bb ξ (pd (unitOf i k) f) x + SF (dv ξ) x / 2 * pd (unitOf i k) f x + ∑ l, pd (unit k) (ξ l) (x i) * pd (unitOf i l) f x + pd (unit k) (dv ξ) (x i) / 2 * f x -/ ring
theorem HH_SF (h : Sm F) (t : Test f) : HH (fun x => SF F x*f x) x = SF F x*HH f x-BB (gr F) f x := by
  have e (i k) : pd (unitOf i k) (fun x => SF F x*f x) = fun x => pd (unit k) F (x i)*f x+SF F x*pd (unitOf i k) f x := by ext; /-> ⊢ pd (unitOf i k) (fun x => SF F x * f x) x✝ = pd (unit k) F (x✝ i) * f x✝ + SF F x✝ * pd (unitOf i k) f x✝ -/ pds [pSF h]
  simp only [HH,KT,e]; pds [pSF h,ppar (sm_pd h _)]
  --> ⊢ -(1 / 2) * ∑ x_1, ∑ x_2, ((if True then pd (unit x_2) (pd (unit x_2) F) (x x_1) else 0) * f x + pd (unit x_2) F (x x_1) * pd (unitOf x_1 x_2) f x + (pd (unit x_2) F (x x_1) * pd (unitOf x_1 x_2) f x + SF F x * pd (unitOf x_1 x_2) (pd (unitOf x_1 x_2) f) x)) + VV x * (SF F x * f x) = SF F x * (-(1 / 2) * ∑ i, ∑ k, pd (unitOf i k) (pd (unitOf i k) f) x + VV x * f x) - BB (gr F) f x
  simp only [if_true,sum_add_distrib,← mul_sum,← sum_mul,BB,bb,gr,dv,SF]; /-> ⊢ -(1 / 2) * ((∑ i, ∑ i_1, pd (unit i_1) (pd (unit i_1) F) (x i)) * f x + ∑ x_1, ∑ x_2, … + (∑ x_1, ∑ x_2, … + (∑ i, F (x i)) * ∑ i, ∑ i_1, pd (unitOf i i_1) (pd (unitOf i i_1) f) x)) + VV x * ((∑ i, F (x i)) * f x) = (∑ i, F (x i)) * … - (∑ x_1, ∑ x_2, pd (unit x_2) F (x x_1) * pd (unitOf x_1 x_2) f x + (∑ i, ∑ k, pd (unit k) (pd (unit k) F) (x i)) / 2 * f x) -/ ring
theorem potB (h : ∀ k, Sm (ξ k)) (s : Sm g) (t : Test f) : 2*∫ x, g x*f x*BB ξ f x = -∫ x, bb ξ g x*f x^2 := by
  rw [← integral_const_mul,← integral_neg]; /-> ⊢ ∫ (a : Config 18), 2 * (g a * f a * BB ξ f a) = ∫ (a : Config 18), -(bb ξ g a * f a ^ 2) -/ exact (nulB h s t t).int (by fun_prop) fun x => by ring
theorem bb_SF (h : Sm F) : bb ξ (SF F) x = ∑ i, ∑ k, ξ k (x i)*pd (unit k) F (x i) := by simp only [bb,pSF h]
def k1 (ξ : Vf) (y : Space) (p : Fin 3 → ℝ) (u : ℝ) := (∑ k, ∑ l, pd (unit k) (ξ l) y*p k*p l)-dv (gr (dv ξ)) y/4*u^2
def JJ (F : F1) : Vf := fun k y => 2*(∑ l, gr (gr F l) k y*gr (dv (gr F)) l y)+∑ l, ∑ m, gr (gr F l) m y*gr (gr (gr F l) m) k y
def k2 (F : F1) (y : Space) (p : Fin 3 → ℝ) (u : ℝ) := 3*(∑ k, (∑ l, gr (gr F l) k y*p l)^2)+((∑ k, gr (dv (gr F)) k y^2)/4-dv (JJ F) y/2)*u^2
@[fun_prop] theorem sJJ (h : Sm F) (k) : Sm (JJ F k) := by unfold JJ; /-> ⊢ ContDiff ℝ ↑⊤ fun y => 2 * ∑ l, gr (gr F l) k y * gr (dv (gr F)) l y + ∑ l, ∑ m, gr (gr F l) m y * gr (gr (gr F l) m) k y -/ fun_prop
def KK (K : Space → (Fin 3 → ℝ) → ℝ → ℝ) (f : Fn) : Fn := fun x => ∑ i, K (x i) (fun k => pd (unitOf i k) f x) (f x)
theorem tk1 (h : ∀ k, Sm (ξ k)) (t : Test f) : Test (KK (k1 ξ) f) := by
  have := sdv (sgr (sdv h)); have := t.1; unfold KK k1; /-> this✝ : ContDiff ℝ (↑⊤) (dv (gr (dv ξ)));  this : ContDiff ℝ (↑⊤) f  ⊢ Test fun x => ∑ i, (∑ k, ∑ l, pd (unit k) (ξ l) (x i) * (fun k => pd (unitOf i k) f x) k * (fun k => pd (unitOf i k) f x) l - dv (gr (dv ξ)) (x i) / 4 * f x ^ 2) -/ fun_prop
theorem tk2 (h : Sm F) (t : Test f) : Test (KK (k2 F) f) := by
  have := sdv (sJJ h); have := sdv (sgr h); unfold KK k2; /-> this✝ : ContDiff ℝ (↑⊤) (dv (JJ F));  this : ContDiff ℝ (↑⊤) (dv (gr F))  ⊢ Test fun x => ∑ i, (3 * ∑ k, (∑ l, gr (gr F l) k (x i) * (fun k => pd (unitOf i k) f x) l) ^ 2 + ((∑ k, gr (dv (gr F)) k (x i) ^ 2) / 4 - dv (JJ F) (x i) / 2) * f x ^ 2) -/ fun_prop
theorem KT2 (h : Test f) (k : Test g) : 2*∫ x, f x*KT g x = ∫ x, ∑ i, ∑ k, pd (unitOf i k) f x*pd (unitOf i k) g x := by rw [KT_form h k]; isplit; /-> ⊢ 2 * ((∑ i, ∑ k, ∫ (x : Config 18), …) / 2) = ∑ x, ∑ i, ∫ (a : Config 18), pd (unitOf x i) f a * pd (unitOf x i) g a -/ ring
theorem kin1 (h : ∀ k, Sm (ξ k)) (t : Test f) : 2*∫ x, BB ξ f x*KT f x = ∫ x, KK (k1 ξ) f x := by
  rw [KT2 (tBB h t) t]
  --> ⊢ ∫ (x : Config 18), ∑ i, ∑ k, pd (unitOf i k) (BB ξ f) x * pd (unitOf i k) f x = ∫ (x : Config 18), KK (k1 ξ) f x
  refine (Nul.sum fun i => Nul.sum fun k => ((nul1 h (t.pd (unitOf i k)) (t.pd (unitOf i k))).cm (1/2)).add ((nul_sq (sgr (sdv h) k) t i k).cm (1/4))).int (tk1 h t) fun x => ?_
  --> x : Config 18
  --> ⊢ … = KK (k1 ξ) f x + ∑ i, ∑ i_1, (1 / 2 * (BB ξ (pd (unitOf i i_1) f) x * pd (unitOf i i_1) f x + pd (unitOf i i_1) f x * BB ξ (pd (unitOf i i_1) f) x) + 1 / 4 * (2 * gr (dv ξ) i_1 (x i) * f x * pd (unitOf i i_1) f x + pd (unit i_1) (gr (dv ξ) i_1) (x i) * f x ^ 2))
  simp only [KK]; rw [← sum_add_distrib]; refine sum_congr rfl fun i _ => ?_
  --> i : Fin 18;  x✝ : i ∈ univ  ⊢ … = k1 ξ (x i) (fun k => pd (unitOf i k) f x) (f x) + …
  simp only [pBB h t,k1]; generalize dv ξ = d; simp only [dv,gr,Fin.sum_univ_three]; /-> d : Space → ℝ  ⊢ (long) -/ ring
theorem pdsym (h : Sm F) : pd (unit 1) (pd (unit 0) F) = pd (unit 0) (pd (unit 1) F) ∧ pd (unit 2) (pd (unit 0) F) = pd (unit 0) (pd (unit 2) F) ∧ pd (unit 2) (pd (unit 1) F) = pd (unit 1) (pd (unit 2) F) :=
  ⟨funext fun _ => pd_comm h _,funext fun _ => pd_comm h _,funext fun _ => pd_comm h _⟩
theorem kin2 (s : Sm F) (t : Test f) : 2*(∫ x, BB (gr F) f x*KT (BB (gr F) f) x)+2*(∫ x, BB (gr F) (BB (gr F) f) x*KT f x)+2*(∫ x, BB (ze (gr F)) f x*KT f x) = ∫ x, KK (k2 F) f x := by
  have h := sgr s; have b := tBB h t; have c := tBB h b; have z := tBB (sze h) t
  --> h : ∀ (k : Fin 3), ContDiff ℝ (↑⊤) (gr F k);  b : Test (BB (gr F) f)
  --> c : Test (BB (gr F) (BB (gr F) f));  z : Test (BB (ze (gr F)) f)
  rw [KT2 b b,KT2 c t,KT2 z t,← integral_add (by fun_prop) (by fun_prop),← integral_add (by fun_prop) (by fun_prop)]
  --> ⊢ ∫ (a : Config 18), ∑ i, ∑ k, pd (unitOf i k) (BB (gr F) f) a * pd (unitOf i k) (BB (gr F) f) a + ∑ i, ∑ k, pd (unitOf i k) (BB (gr F) (BB (gr F) f)) a * pd (unitOf i k) f a + ∑ i, ∑ k, pd (unitOf i k) (BB (ze (gr F)) f) a * pd (unitOf i k) f a = ∫ (x : Config 18), KK (k2 F) f x
  have p (i k) := t.pd (unitOf i k)
  --> p : ∀ (i : Fin 18) (k : Fin 3), Test (pd (unitOf i k) f)
  refine (Nul.sum fun i => Nul.sum fun k => ((((nul1 h (b.pd (unitOf i k)) (p i k)).add ((nul1 (sze h) (p i k) (p i k)).cm (1/2))).add (Nul.sum fun l => nulP h (sgr (h l) k) (p i k) (p i l) i)).add ((nulP h (sgr (sdv h) k) t (p i k) i).cm (1/2))).add ((nul_sq (sJJ s k) t i k).cm (1/2))).int (tk2 s t) fun x => ?_
  --> x : Config 18  ⊢ (long)
  simp only [KK]; rw [← sum_add_distrib,← sum_add_distrib,← sum_add_distrib]; refine sum_congr rfl fun i _ => ?_
  --> i : Fin 18;  x✝ : i ∈ univ  ⊢ (long)
  have z1 (k l y) : pd (unit k) (ze (gr F) l) y = ∑ m, (pd (unit k) (gr F m) y*pd (unit m) (gr F l) y+gr F m y*pd (unit k) (pd (unit m) (gr F l)) y) := by unfold ze; /-> ⊢ pd (unit k) (fun y => ∑ l_1, gr F l_1 y * pd (unit l_1) (gr F l) y) y = … -/ pds []
  have d1 (v) : pd v (dv (gr F)) = fun y => ∑ k, pd v (pd (unit k) (gr F k)) y := by ext; unfold dv; /-> ⊢ pd v (fun y => ∑ k, pd (unit k) (gr F k) y) x✝ = ∑ k, pd v (pd (unit k) (gr F k)) x✝ -/ pds []
  have z2 : dv (ze (gr F)) = fun y => ∑ k, pd (unit k) (ze (gr F) k) y := rfl
  have j (y) : dv (JJ F) y = ∑ k, pd (unit k) (JJ F k) y := rfl
  simp only [pBB h b]; simp only [pBB h t,pBB (sze h) t,k2,z2,z1,j]
  generalize hJ : (fun k => pd (unit k) (JJ F k) (x i)) = J
  --> J : Fin 3 → ℝ;  hJ : (fun k => pd (unit k) (JJ F k) (x i)) = J  ⊢ (long)
  simp only [fun k => congrFun hJ k]
  have g1 (G : F1) (k) : gr G k = pd (unit k) G := rfl
  simp only [JJ,g1,d1]; pds []
  simp only [Fin.sum_univ_three]
  simp only [pdsym s,pdsym (sm_pd s _),pdsym (sm_pd (sm_pd s _) _)]
  ring
theorem pot2 (h : ∀ k, Sm (ξ k)) (s : Sm g) (t : Test f) : 2*(∫ x, g x*BB ξ f x*BB ξ f x)+2*(∫ x, g x*f x*BB ξ (BB ξ f) x)+2*(∫ x, g x*f x*BB (ze ξ) f x) = ∫ x, (bb ξ (bb ξ g) x-bb (ze ξ) g x)*f x^2 := by
  have b := tBB h t; have c := tBB h b; have z := tBB (sze h) t; have := b.1; have := c.1; have := z.1; have := t.1
  --> b : Test (BB ξ f);  c : Test (BB ξ (BB ξ f));  z : Test (BB (ze ξ) f)
  --> this✝² : ContDiff ℝ (↑⊤) (BB ξ f);  this✝¹ : ContDiff ℝ (↑⊤) (BB ξ (BB ξ f))
  --> this✝ : ContDiff ℝ (↑⊤) (BB (ze ξ) f);  this : ContDiff ℝ (↑⊤) f
  simp only [← integral_const_mul]
  --> ⊢ ((∫ (a : Config 18), 2 * (g a * BB ξ f a * BB ξ f a)) + ∫ (a : Config 18), 2 * (g a * f a * BB ξ (BB ξ f) a)) + ∫ (a : Config 18), 2 * (g a * f a * BB (ze ξ) f a) = …
  rw [← integral_add (Test.integrable (by fun_prop)) (Test.integrable (by fun_prop)),← integral_add (Test.integrable (by fun_prop)) (Test.integrable (by fun_prop))]
  --> ⊢ ∫ (a : Config 18), 2 * (g a * BB ξ f a * BB ξ f a) + 2 * (g a * f a * BB ξ (BB ξ f) a) + 2 * (g a * f a * BB (ze ξ) f a) = …
  exact ((((nulB h s t b).cm 2).add ((nulB h (sbb h s) t t).cm (-1))).add (nulB (sze h) s t t)).int ((t.pow 2).smooth_mul ((sbb h (sbb h s)).sub (sbb (sze h) s))) fun x => by ring
theorem pd_exp3 (F : F1) (v y : Space) : pd v F y = ∑ k, v k*pd (unit k) F y := by
  have : v = ∑ k, v k • unit k := by ext l; simp [unit,Pi.single_apply]
  conv_lhs => rw [this]
  simp [pd]
theorem bb_pair (h : Sm F) (i j) : bb ξ (fun x => F (x i-x j)) x = ∑ k, (ξ k (x i)-ξ k (x j))*pd (unit k) F (x i-x j) := by
  have this (v) : pd v (fun x : Config 18 => F (x i-x j)) x = pd (v i-v j) F (x i-x j) :=
    pd_of_hasFDerivAt ((sm_diff h _).hasFDerivAt.comp x ((hasFDerivAt_apply i x).sub (hasFDerivAt_apply j x)))
  rw [bb_pd,this,pd_exp3]; /-> ⊢ ∑ k, ((∑ i, ∑ k, ξ k (x i) • unitOf i k) i - (∑ i, ∑ k, ξ k (x i) • unitOf i k) j).ofLp k * pd (unit k) F (x i - x j) = … -/ simp [unitOf,unit,Pi.single_apply,apply_ite (fun v : Space => v.ofLp),ite_apply]
theorem bb_nuc (h : Sm F) (i R) : bb ξ (fun x => F (x i-R)) x = ∑ k, ξ k (x i)*pd (unit k) F (x i-R) := by
  simpa only [pd_translate] using bb_par (F := fun y => F (y-R)) (by fun_prop) i
theorem bb_sum {κ} (s : Finset κ) {f : κ → Fn} (h : ∀ a, Sm (f a)) : bb ξ (fun x => ∑ a ∈ s, f a x) x = ∑ a ∈ s, bb ξ (f a) x := by simp only [bb_pd]; /-> ⊢ pd (∑ i, ∑ k, ξ k (x i) • unitOf i k) (fun x => ∑ a ∈ s, f a x) x = ∑ x_1 ∈ s, pd (∑ i, ∑ k, ξ k (x i) • unitOf i k) (f x_1) x -/ pds []
theorem bb_sub (h : Sm f) (k : Sm g) : bb ξ (fun x => f x-g x) x = bb ξ f x-bb ξ g x := by simp only [bb_pd]; /-> ⊢ pd (∑ i, ∑ k, ξ k (x i) • unitOf i k) (fun x => f x - g x) x = pd (∑ i, ∑ k, ξ k (x i) • unitOf i k) f x - pd (∑ i, ∑ k, ξ k (x i) • unitOf i k) g x -/ pds []
theorem bb_const (c : ℝ) : bb ξ (fun _ => c) x = 0 := by simp [bb,pd_const]
def PP : Fin 8 → Space := ![!₂[6.357, 0.41, -0.094], !₂[4.814, 0.307, -0.037], !₂[-0.954, -3.355, 3.623], !₂[-1.37, -4.351, 4.724], !₂[-1.367, 4.623, 1.27], !₂[-1.904, 6.013, 1.666], !₂[-1.64, -1.757, -6.133], !₂[-1.156, -1.281, -4.749]]
def P0 : Space := !₂[-0.253, -0.055, -0.024]
def tot (a : Fin 18 → Fin 18 → ℝ) (b : Fin 18 → Space → ℝ) := ∑ i, ((∑ j ∈ Iio i, a i j)-11*b i P0-∑ p, b i (PP p))
def pot (v : F1) : Fn := fun x => tot (fun i j => v (x i-x j)) fun i R => v (x i-R)
def EE := system.groundEnergy-nuclearRepulsion nuclei
theorem VV_eq (x) : VV x = pot (fun y => 1/‖y‖) x-EE := by
  have : coulomb nuclei x = pot (fun y => 1/‖y‖) x := by
    unfold coulomb pot tot; refine sum_congr rfl fun i _ => ?_
    --> i : Fin 18;  x✝ : i ∈ univ
    --> ⊢ ∑ j < i, 1 / ‖x i - x j‖ - (List.map (fun n => n.1 / ‖x i - n.2‖) nuclei).sum = ∑ j < i, (fun i j => (fun y => 1 / ‖y‖) (x i - x j)) i j - 11 * (fun i R => (fun y => 1 / ‖y‖) (x i - R)) i P0 - ∑ p, (fun i R => (fun y => 1 / ‖y‖) (x i - R)) i (PP p)
    simp only [nuclei,PP,P0,Fin.sum_univ_eight,List.map,List.sum_cons,List.sum_nil,Matrix.cons_val]; ring
  rw [← this]; simp only [VV,EE,system,molecule]; /-> ⊢ coulomb nuclei x + nuclearRepulsion nuclei - { mass := fun x => 1, potential := fun x => coulomb nuclei x + nuclearRepulsion nuclei, Allowed := Pauli 9 }.groundEnergy = coulomb nuclei x - ({ mass := fun x => 1, potential := fun x => coulomb nuclei x + nuclearRepulsion nuclei, Allowed := Pauli 9 }.groundEnergy - nuclearRepulsion nuclei) -/ ring
@[fun_prop] theorem spot (h : Sm F) : Sm (pot F) := by unfold pot tot; /-> ⊢ ContDiff ℝ ↑⊤ fun x => ∑ i, (∑ j < i, (fun i j => F (x i - x j)) i j - 11 * (fun i R => F (x i - R)) i P0 - ∑ p, (fun i R => F (x i - R)) i (PP p)) -/ fun_prop
theorem bb_pot (h : Sm F) : bb ξ (fun x => pot F x-EE) = fun x => tot (fun i j => ∑ k, (ξ k (x i)-ξ k (x j))*pd (unit k) F (x i-x j)) fun i R => ∑ k, ξ k (x i)*pd (unit k) F (x i-R) := by
  ext x; simp only [← bb_pair h,← bb_nuc h,bb_pd,pot,tot]; /-> x : Config 18  ⊢ pd (∑ i, ∑ k, ξ k (x i) • unitOf i k) (fun x => ∑ x_1, (∑ x_2 < x_1, F (x x_1 - x x_2) - 11 * F (x x_1 - P0) - ∑ x_2, F (x x_1 - PP x_2)) - EE) x = ∑ x_1, (∑ x_2 < x_1, pd (∑ i, ∑ k, ξ k (x i) • unitOf i k) (fun x => F (x x_1 - x x_2)) x - 11 * pd (∑ i, ∑ k, ξ k (x i) • unitOf i k) (fun x => F (x x_1 - P0)) x - ∑ x_2, pd (∑ i, ∑ k, ξ k (x i) • unitOf i k) (fun x => F (x x_1 - PP x_2)) x) -/ pds [zero_mul,zero_add,sub_zero]
def hs (v : F1) (y : Space) (a : Fin 3 → ℝ) := ∑ k, ∑ l, a k*a l*pd (unit l) (pd (unit k) v) y
theorem bb_pot2 (h : Sm F) (s : ∀ k, Sm (ξ k)) : bb ξ (bb ξ fun x => pot F x-EE) x-bb (ze ξ) (fun x => pot F x-EE) x = tot (fun i j => hs F (x i-x j) fun k => ξ k (x i)-ξ k (x j)) fun i R => hs F (x i-R) fun k => ξ k (x i) := by
  simp only [bb_pot h]; rw [bb_pd]; unfold tot; pds [zero_mul,zero_add]
  simp only [← bb_pd,bb_par (s _),bb_pair (sm_pd h _),bb_nuc (sm_pd h _)]
  rw [← sum_sub_distrib]; refine sum_congr rfl fun i _ => ?_
  --> i : Fin 18;  x✝ : i ∈ univ  ⊢ (long)
  have this (a b c d e f a' b' c' : ℝ) (p : a-d=a') (q : b-e=b') (r : c-f=c') : a-11*b-c-(d-11*e-f)=a'-11*b'-c' := by linarith
  apply this
  --> ⊢ ∑ x_1 < i, ∑ x_2, ((∑ k, ξ k (x i) * pd (unit k) (ξ x_2) (x i) - ∑ k, ξ k (x x_1) * pd (unit k) (ξ x_2) (x x_1)) * pd (unit x_2) F (x i - x x_1) + (ξ x_2 (x i) - ξ x_2 (x x_1)) * ∑ k, (ξ k (x i) - ξ k (x x_1)) * pd (unit k) (pd (unit x_2) F) (x i - x x_1)) - ∑ x_1 < i, ∑ k, (ze ξ k (x i) - ze ξ k (x x_1)) * pd (unit k) F (x i - x x_1) = ∑ x_1 < i, hs F (x i - x x_1) fun k => ξ k (x i) - ξ k (x x_1)
  all_goals simp only [hs,ze,Fin.sum_univ_three,← sum_sub_distrib]; first | (refine sum_congr rfl fun _ _ => ?_; ring) | ring
end QM
end
end

-- Module K0
section
noncomputable section
namespace QM
open Filter Topology Finset
set_option maxHeartbeats 2000000

theorem bn {t : ℝ} (a : 0 ≤ t) (b : t ≤ 1) (i j : ℕ) : 0 ≤ t^i*(1-t)^j := by have := sub_nonneg.2 b; /-> this : 0 ≤ 1 - t -/ positivity
abbrev Ep := {e : ℝ // 0 < e}
def yc (P : Space) (k : Fin 3) (y : Space) := y k-P k
def ss (P y : Space) := yc P 0 y^2+yc P 1 y^2+yc P 2 y^2
def hh (e : Ep) (P y : Space) := (√(ss P y+e.1^2))⁻¹
def rd (c : ℝ → ℝ) (P : Space) (n : ℕ) (y : Space) := deriv^[n] c (ss P y)
variable {c : ℝ → ℝ} {e : Ep} {P y : Space}
theorem ss_eq (P y) : ss P y = ‖y-P‖^2 := by simp [ss,yc,EuclideanSpace.real_norm_sq_eq,Fin.sum_univ_three]
theorem ss0 (P y) : 0 ≤ ss P y := by unfold ss; /-> ⊢ 0 ≤ yc P 0 y ^ 2 + yc P 1 y ^ 2 + yc P 2 y ^ 2 -/ positivity
theorem sse (e : Ep) (P y) : 0 < ss P y+e.1^2 := by have := ss0 P y; have := e.2; /-> this✝ : 0 ≤ ss P y;  this : 0 < ↑e -/ positivity
@[fun_prop] theorem syc (P k) : Sm (yc P k) := by unfold yc; /-> ⊢ ContDiff ℝ ↑⊤ fun y => y.ofLp k - P.ofLp k -/ fun_prop
@[fun_prop] theorem sss (P) : Sm (ss P) := by unfold ss; /-> ⊢ ContDiff ℝ ↑⊤ fun y => yc P 0 y ^ 2 + yc P 1 y ^ 2 + yc P 2 y ^ 2 -/ fun_prop
@[fun_prop] theorem shh (e P) : Sm (hh e P) := (((sss P).add contDiff_const).sqrt fun y => (sse e P y).ne').inv fun y => (Real.sqrt_pos.2 (sse e P y)).ne'
@[fun_prop] theorem srd (h : Sm c) (P n) : Sm (rd c P n) := (h.iterate_deriv n).comp (sss P)
@[fun_prop] theorem dyc (P k) : Differentiable ℝ (yc P k) := sm_diff (syc _ _)
@[fun_prop] theorem dss (P) : Differentiable ℝ (ss P) := sm_diff (sss _)
@[fun_prop] theorem dhh (e P) : Differentiable ℝ (hh e P) := sm_diff (shh _ _)
@[fun_prop] theorem drd (h : Sm c) (P n) : Differentiable ℝ (rd c P n) := sm_diff (srd h _ _)
def dl (k l : Fin 3) : ℝ := if k = l then 1 else 0
theorem dls : dl 0 0=1 ∧ dl 1 1=1 ∧ dl 2 2=1 ∧ dl 0 1=0 ∧ dl 0 2=0 ∧ dl 1 0=0 ∧ dl 1 2=0 ∧ dl 2 0=0 ∧ dl 2 1=0 := by simp [dl]
macro "fin3" : tactic => `(tactic| ((try simp only [dls,ss,Nat.reduceAdd]); ring))
theorem pyc (k l) : pd (unit k) (yc P l) y = dl l k := by unfold yc; /-> ⊢ pd (unit k) (fun y => y.ofLp l - P.ofLp l) y = dl l k -/ pds [pd_coord,dl,sub_zero]
theorem pss (k) : pd (unit k) (ss P) y = 2*yc P k y := by rw [funext (ss_eq P),pd_norm_sq,yc]
theorem prd (h : Sm c) (k n) : pd (unit k) (rd c P n) y = rd c P (n+1) y*(2*yc P k y) := by
  rw [← pss,rd,Function.iterate_succ_apply']; /-> ⊢ pd (unit k) (rd c P n) y = deriv (deriv^[n] c) (ss P y) * pd (unit k) (ss P) y -/ exact pd_comp (sm_diff (h.iterate_deriv n) _).hasDerivAt (dss P _)
theorem phh (k) : pd (unit k) (hh e P) y = -hh e P y^3*yc P k y := by
  refine (pd_comp ((((hasDerivAt_id' (ss P y)).add_const (e.1^2)).sqrt (sse e P y).ne').inv (Real.sqrt_pos.2 (sse e P y)).ne') (dss P _)).trans ?_
  --> ⊢ -(1 / (2 * √(ss P y + ↑e ^ 2))) / √(ss P y + ↑e ^ 2) ^ 2 * pd (unit k) (ss P) y = -hh e P y ^ 3 * yc P k y
  rw [pss,hh]; /-> ⊢ … * (2 * yc P k y) = -(√(ss P y + ↑e ^ 2))⁻¹ ^ 3 * yc P k y -/ ring
theorem hh0 (e P y) : 0 < hh e P y := inv_pos.2 (Real.sqrt_pos.2 (sse e P y))
theorem hh1 (e P y) : (ss P y+e.1^2)*hh e P y^2 = 1 := by rw [hh,inv_pow,Real.sq_sqrt (sse e P y).le,mul_inv_cancel₀ (sse e P y).ne']
theorem hh2 (e P y) : ss P y*hh e P y^2 ≤ 1 := by linarith [hh1 e P y,sq_nonneg (e.1*hh e P y)]
theorem hht (e P y) (r0 : 0 < ‖y-P‖) : ∃ t, 0 ≤ t ∧ t ≤ 1 ∧ hh e P y = t/‖y-P‖ :=
  ⟨‖y-P‖*hh e P y,(mul_pos r0 (hh0 ..)).le,by have := hh2 e P y; rw [ss_eq] at this; nlinarith,by field_simp⟩
def ee (e : Ep) (P y : Space) := 1-ss P y*hh e P y^2
def vv (e : Ep) (y : Space) := hh e 0 y*(1+ee e 0 y/2+3*ee e 0 y^2/8)
def V1 (e : Ep) (P y : Space) := hh e P y^3*(1+3*ee e P y/2+15*ee e P y^2/8)
def V2 (e : Ep) (P y : Space) := hh e P y^5*(3+15*ee e P y/2+105*ee e P y^2/8)
@[fun_prop] theorem svv (e) : Sm (vv e) := by unfold vv ee; /-> ⊢ ContDiff ℝ ↑⊤ fun y => hh e 0 y * (1 + (1 - ss 0 y * hh e 0 y ^ 2) / 2 + 3 * (1 - ss 0 y * hh e 0 y ^ 2) ^ 2 / 8) -/ fun_prop
theorem ycs (k) : yc 0 k (y-P) = yc P k y := by simp [yc]
theorem pvv0 (k) : pd (unit k) (vv e) = fun y => -V1 e 0 y*yc 0 k y := by ext; unfold vv V1 ee; pds [phh,pss]; /-> x✝ : Space  ⊢ (long) -/ ring
theorem pvv (k) : pd (unit k) (vv e) (y-P) = -V1 e P y*yc P k y := by simp only [pvv0,V1,ee,hh,ss,ycs]
def n2 (a : Fin 3 → ℝ) := a 0^2+a 1^2+a 2^2
def dy (P y : Space) (a : Fin 3 → ℝ) := a 0*yc P 0 y+a 1*yc P 1 y+a 2*yc P 2 y
theorem n20 (a) : 0 ≤ n2 a := by unfold n2; /-> ⊢ 0 ≤ a 0 ^ 2 + a 1 ^ 2 + a 2 ^ 2 -/ positivity
theorem cs3 (a b : Fin 3 → ℝ) : (∑ k, a k*b k)^2 ≤ n2 a*n2 b := by simpa only [n2,Fin.sum_univ_three] using sum_mul_sq_le_sq_mul_sq univ a b
theorem dy_le (P y a) : dy P y a^2 ≤ n2 a*ss P y := by simpa only [n2,dy,ss,Fin.sum_univ_three] using cs3 a (yc P · y)
theorem hvv (a) : hs (vv e) (y-P) a = -V1 e P y*n2 a+V2 e P y*dy P y a^2 := by
  simp only [hs,pvv0,V1,V2,ee]; pds [phh,pss,pyc]; simp only [Fin.sum_univ_three,hh,ss,ycs,n2,dy,dls]
  generalize (√_)⁻¹ = h; /-> h : ℝ  ⊢ (long) -/ ring
theorem Vb (e P y) (r0 : 0 < ‖y-P‖) : 0 ≤ V1 e P y ∧ 0 ≤ V2 e P y ∧ V1 e P y ≤ 1/‖y-P‖^3 ∧ V2 e P y*ss P y-V1 e P y ≤ 2/‖y-P‖^3 ∧ V1 e P y-V2 e P y*ss P y ≤ (-2+20*ee e P y)/‖y-P‖^3 ∧ |vv e (y-P)| ≤ 1/‖y-P‖ := by
  have h0 := hh0 e P y; have e0 : 0 ≤ ee e P y := sub_nonneg.2 (hh2 ..)
  --> h0 : 0 < hh e P y
  refine ⟨by unfold V1; positivity,by unfold V2; positivity,?_⟩
  --> ⊢ V1 e P y ≤ 1 / ‖y - P‖ ^ 3 ∧ V2 e P y * ss P y - V1 e P y ≤ 2 / ‖y - P‖ ^ 3 ∧ V1 e P y - V2 e P y * ss P y ≤ (-2 + 20 * ee e P y) / ‖y - P‖ ^ 3 ∧ |vv e (y - P)| ≤ 1 / ‖y - P‖
  rw [show vv e (y-P) = hh e P y*(1+ee e P y/2+3*ee e P y^2/8) by simp only [vv,ee,hh,ss,ycs],abs_of_nonneg (by positivity)]
  --> ⊢ V1 e P y ≤ 1 / ‖y - P‖ ^ 3 ∧ … ∧ … ∧ hh e P y * (1 + ee e P y / 2 + 3 * ee e P y ^ 2 / 8) ≤ 1 / ‖y - P‖
  obtain ⟨t,a,b,h⟩ := hht e P y r0
  --> t : ℝ;  a : 0 ≤ t;  b : t ≤ 1;  h : hh e P y = t / ‖y - P‖
  simp only [V1,V2,ee,h,ss_eq]; generalize ‖y-P‖ = r at *
  --> r : ℝ;  r0 : 0 < r;  h : hh e P y = t / r  ⊢ (long)
  refine ⟨?_,?_,?_,?_⟩ <;> field_simp <;> linarith [bn a b 0 9,bn a b 1 8,bn a b 2 7,bn a b 3 6,bn a b 4 5,bn a b 5 4,bn a b 6 3,bn a b 7 2,bn a b 8 1,bn a b 9 0]
theorem ee_le (r0 : 0 < ‖y-P‖) : ee e P y ≤ e.1/‖y-P‖ := by
  have a := hh1 e P y; have p := hh0 e P y; have := e.2
  --> a : (ss P y + ↑e ^ 2) * hh e P y ^ 2 = 1;  p : 0 < hh e P y;  this : 0 < ↑e
  rw [le_div_iff₀ r0,show ee e P y = e.1^2*hh e P y^2 by unfold ee; linarith]; rw [ss_eq] at a
  --> a : (‖y - P‖ ^ 2 + ↑e ^ 2) * hh e P y ^ 2 = 1  ⊢ ↑e ^ 2 * hh e P y ^ 2 * ‖y - P‖ ≤ ↑e
  have : e.1*‖y-P‖*hh e P y^2 ≤ 1 := by nlinarith [sq_nonneg ((‖y-P‖-e.1)*hh e P y)]
  nlinarith
theorem vv_lim (r0 : y ≠ 0) : Tendsto (fun n => vv ⟨rr n,rr0 n⟩ y) atTop (𝓝 (1/‖y‖)) := by
  have r := norm_pos_iff.2 r0
  --> r : 0 < ‖y‖
  have a : Tendsto (fun n => hh ⟨rr n,rr0 n⟩ 0 y) atTop (𝓝 ‖y‖⁻¹) := by
    refine Tendsto.inv₀ ?_ r.ne'
    --> ⊢ Tendsto (fun n => √(ss 0 y + ↑⟨rr n, ⋯⟩ ^ 2)) atTop (𝓝 ‖y‖)
    simpa [ss_eq] using ((rrt.pow 2).const_add (ss 0 y)).sqrt
  have b := ((a.pow 2).const_mul (ss 0 y)).const_sub 1
  --> b : Tendsto (fun x => 1 - ss 0 y * hh ⟨rr x, ⋯⟩ 0 y ^ 2) atTop (𝓝 (1 - ss 0 y * ‖y‖⁻¹ ^ 2))
  convert a.mul (((b.div_const 2).const_add 1).add (((b.pow 2).const_mul 3).div_const 8)) using 2
  --> x✝ : ℕ
  --> ⊢ vv ⟨rr x✝, ⋯⟩ y = hh ⟨rr x✝, ⋯⟩ 0 y * (1 + (1 - ss 0 y * hh ⟨rr x✝, ⋯⟩ 0 y ^ 2) / 2 + 3 * (1 - ss 0 y * hh ⟨rr x✝, ⋯⟩ 0 y ^ 2) ^ 2 / 8)
  · rfl
  --> ⊢ 1 / ‖y‖ = ‖y‖⁻¹ * (1 + (1 - ss 0 y * ‖y‖⁻¹ ^ 2) / 2 + 3 * (1 - ss 0 y * ‖y‖⁻¹ ^ 2) ^ 2 / 8)
  · simp [ss_eq,r0]
def gg (e : Ep) (P y : Space) (k : Fin 3) := yc P k y*(hh e P y-yc P 0 y^2*hh e P y^3)/2+dl k 0*yc P 0 y*hh e P y
def et (c : ℝ → ℝ) (e : Ep) (P : Space) : Vf := fun k y => rd c P 0 y*gg e P y k
theorem et_eq (k) : et c e P k = fun y => rd c P 0 y*gg e P y k := rfl
@[fun_prop] theorem set' (h : Sm c) (e P k) : Sm (et c e P k) := by unfold et gg; /-> ⊢ ContDiff ℝ ↑⊤ fun y => rd c P 0 y * (yc P k y * (hh e P y - yc P 0 y ^ 2 * hh e P y ^ 3) / 2 + dl k 0 * yc P 0 y * hh e P y) -/ fun_prop
theorem dve (hc : Sm c) (e : Ep) (P) : dv (et c e P) = fun y => (3*hh e P y^5*ss P y*rd c P 0 y*yc P 0 y^2/2 - hh e P y^3*ss P y*rd c P 0 y/2 - hh e P y^3*ss P y*rd c P 1 y*yc P 0 y^2 - 7*hh e P y^3*rd c P 0 y*yc P 0 y^2/2 + hh e P y*ss P y*rd c P 1 y + 5*hh e P y*rd c P 0 y/2 + 2*hh e P y*rd c P 1 y*yc P 0 y^2) := by
  ext y; simp only [dv,Fin.sum_univ_three,et_eq,gg]; pds [pyc,pss,prd hc,phh]; /-> y : Space  ⊢ (long) -/ fin3
theorem dve0 (hc : Sm c) (e : Ep) (P) : gr (dv (et c e P)) 0 = fun y => (-15*hh e P y^7*ss P y*rd c P 0 y*yc P 0 y^3/2 + 9*hh e P y^5*ss P y*rd c P 0 y*yc P 0 y/2 + 6*hh e P y^5*ss P y*rd c P 1 y*yc P 0 y^3 + 27*hh e P y^5*rd c P 0 y*yc P 0 y^3/2 - 4*hh e P y^3*ss P y*rd c P 1 y*yc P 0 y - 2*hh e P y^3*ss P y*rd c P 2 y*yc P 0 y^3 - 21*hh e P y^3*rd c P 0 y*yc P 0 y/2 - 11*hh e P y^3*rd c P 1 y*yc P 0 y^3 + 2*hh e P y*ss P y*rd c P 2 y*yc P 0 y + 11*hh e P y*rd c P 1 y*yc P 0 y + 4*hh e P y*rd c P 2 y*yc P 0 y^3) := by
  ext y; simp only [gr,dve hc]; pds [pyc,pss,prd hc,phh]; fin3
theorem dve1 (hc : Sm c) (e : Ep) (P) : gr (dv (et c e P)) 1 = fun y => (-15*hh e P y^7*ss P y*rd c P 0 y*yc P 0 y^2*yc P 1 y/2 + 3*hh e P y^5*ss P y*rd c P 0 y*yc P 1 y/2 + 6*hh e P y^5*ss P y*rd c P 1 y*yc P 0 y^2*yc P 1 y + 27*hh e P y^5*rd c P 0 y*yc P 0 y^2*yc P 1 y/2 - 2*hh e P y^3*ss P y*rd c P 1 y*yc P 1 y - 2*hh e P y^3*ss P y*rd c P 2 y*yc P 0 y^2*yc P 1 y - 7*hh e P y^3*rd c P 0 y*yc P 1 y/2 - 11*hh e P y^3*rd c P 1 y*yc P 0 y^2*yc P 1 y + 2*hh e P y*ss P y*rd c P 2 y*yc P 1 y + 7*hh e P y*rd c P 1 y*yc P 1 y + 4*hh e P y*rd c P 2 y*yc P 0 y^2*yc P 1 y) := by
  ext y; simp only [gr,dve hc]; pds [pyc,pss,prd hc,phh]; fin3
theorem dve2 (hc : Sm c) (e : Ep) (P) : gr (dv (et c e P)) 2 = fun y => (-15*hh e P y^7*ss P y*rd c P 0 y*yc P 0 y^2*yc P 2 y/2 + 3*hh e P y^5*ss P y*rd c P 0 y*yc P 2 y/2 + 6*hh e P y^5*ss P y*rd c P 1 y*yc P 0 y^2*yc P 2 y + 27*hh e P y^5*rd c P 0 y*yc P 0 y^2*yc P 2 y/2 - 2*hh e P y^3*ss P y*rd c P 1 y*yc P 2 y - 2*hh e P y^3*ss P y*rd c P 2 y*yc P 0 y^2*yc P 2 y - 7*hh e P y^3*rd c P 0 y*yc P 2 y/2 - 11*hh e P y^3*rd c P 1 y*yc P 0 y^2*yc P 2 y + 2*hh e P y*ss P y*rd c P 2 y*yc P 2 y + 7*hh e P y*rd c P 1 y*yc P 2 y + 4*hh e P y*rd c P 2 y*yc P 0 y^2*yc P 2 y) := by
  ext y; simp only [gr,dve hc]; pds [pyc,pss,prd hc,phh]; fin3
theorem dde (hc : Sm c) : dv (gr (dv (et c e P))) y/4 = rd c P 0 y*(-V1 e P y+V2 e P y*yc P 0 y^2)+rd c P 1 y*(-45*hh e P y^7*ss P y^2*yc P 0 y^2/4 + 9*hh e P y^5*ss P y^2/4 + 57*hh e P y^5*ss P y*yc P 0 y^2/2 - 13*hh e P y^3*ss P y/2 - 77*hh e P y^3*yc P 0 y^2/4 + 25*hh e P y/4)+rd c P 2 y*(9*hh e P y^5*ss P y^2*yc P 0 y^2/2 - 3*hh e P y^3*ss P y^2/2 - 11*hh e P y^3*ss P y*yc P 0 y^2 + 6*hh e P y*ss P y + 7*hh e P y*yc P 0 y^2)+rd c P 3 y*(-hh e P y^3*ss P y^2*yc P 0 y^2 + hh e P y*ss P y^2 + 2*hh e P y*ss P y*yc P 0 y^2) := by
  rw [dv]; simp only [Fin.sum_univ_three,dve0 hc,dve1 hc,dve2 hc,V1,V2,ee]; pds [pyc,pss,prd hc,phh]; fin3
theorem het (hc : Sm c) (p : Fin 3 → ℝ) : ∑ k, ∑ l, pd (unit k) (et c e P l) y*p k*p l = 2*rd c P 1 y*(dy P y p*∑ k, gg e P y k*p k)+rd c P 0 y*hh e P y*((p 0-yc P 0 y*hh e P y^2*dy P y p)^2+(1-yc P 0 y^2*hh e P y^2)*(n2 p-hh e P y^2*dy P y p^2)/2) := by
  simp only [et_eq,gg]; pds [pyc,prd hc,phh]; simp only [Fin.sum_univ_three,dy,n2]; fin3
theorem xle (P y) : yc P 0 y^2 ≤ ss P y := by unfold ss; /-> ⊢ yc P 0 y ^ 2 ≤ yc P 0 y ^ 2 + yc P 1 y ^ 2 + yc P 2 y ^ 2 -/ linarith [sq_nonneg (yc P 1 y),sq_nonneg (yc P 2 y)]
theorem xm (P y) : ∃ m, 0 ≤ m ∧ m ≤ 1 ∧ yc P 0 y^2 = m*ss P y := by
  rcases (ss0 P y).eq_or_lt with h|h
  --> h : 0 = ss P y
  · exact ⟨0,le_rfl,by simp,by linarith [xle P y,sq_nonneg (yc P 0 y)]⟩
  --> h : 0 < ss P y
  · exact ⟨yc P 0 y^2/ss P y,by positivity,(div_le_one h).2 (xle ..),by field_simp⟩
theorem gg_le (e P y) : n2 (gg e P y) ≤ 1 := by
  have := mul_le_mul_of_nonneg_right (hh2 e P y) (sq_nonneg (1-yc P 0 y^2*hh e P y^2))
  --> this : ss P y * hh e P y ^ 2 * (1 - yc P 0 y ^ 2 * hh e P y ^ 2) ^ 2 ≤ 1 * (1 - yc P 0 y ^ 2 * hh e P y ^ 2) ^ 2
  simp only [n2,gg,dls,ss] at *; /-> this : (yc P 0 y ^ 2 + yc P 1 y ^ 2 + yc P 2 y ^ 2) * hh e P y ^ 2 * … ≤ …  ⊢ (yc P 0 y * (hh e P y - yc P 0 y ^ 2 * hh e P y ^ 3) / 2 + 1 * yc P 0 y * hh e P y) ^ 2 + (yc P 1 y * (hh e P y - yc P 0 y ^ 2 * hh e P y ^ 3) / 2 + 0 * yc P 0 y * hh e P y) ^ 2 + (yc P 2 y * (hh e P y - yc P 0 y ^ 2 * hh e P y ^ 3) / 2 + 0 * yc P 0 y * hh e P y) ^ 2 ≤ 1 -/ linarith [sq_nonneg (1-yc P 0 y^2*hh e P y^2)]

end QM
end
end

-- Module K
section
noncomputable section
namespace QM
open Filter Topology Finset
set_option maxHeartbeats 2000000

def bu (r : ℝ) := max 0 (1-r/(77/50))
theorem bu0 (r) : 0 ≤ bu r := le_max_left _ _
theorem bu_out {r} (h : (77/50) ≤ r) : bu r = 0 := max_eq_left (by linarith)
theorem bu_in {r} (h : r ≤ (77/50)) : bu r = 1-r/(77/50) := max_eq_right (by linarith)
def PI : ℕ → ℝ → ℝ
 | 0 => fun z => Real.smoothTransition (10000*z)
 | n+1 => fun z => ∫ t in 0..z, PI n t
theorem PI_sm (n) : Sm (PI n) := by
  induction n with
  --> ⊢ ContDiff ℝ (↑⊤) (PI 0)
  | zero => exact Real.smoothTransition.contDiff.comp (by fun_prop)
  | succ n ih =>
    --> ih : ContDiff ℝ (↑⊤) (PI n)  ⊢ ContDiff ℝ (↑⊤) (PI (n + 1))
    have d (z) : HasDerivAt (PI (n+1)) (PI n z) z := (ih.continuous.integral_hasStrictDerivAt 0 z).hasDerivAt
    exact contDiff_infty_iff_deriv.2 ⟨fun z => (d z).differentiableAt,by rwa [funext fun z => (d z).deriv]⟩
theorem PI_d (n z) : HasDerivAt (PI (n+1)) (PI n z) z := ((PI_sm n).continuous.integral_hasStrictDerivAt 0 z).hasDerivAt
theorem PI_z (n) : ∀ z ≤ 0, PI n z = 0 := by
  induction n with
  --> ⊢ ∀ z ≤ 0, PI 0 z = 0
  | zero => exact fun z h => Real.smoothTransition.zero_of_nonpos (by linarith)
  --> ih : ∀ z ≤ 0, PI n z = 0  ⊢ ∀ z ≤ 0, PI (n + 1) z = 0
  | succ n ih => intro z h; /-> z : ℝ;  h : z ≤ 0 -/ exact (intervalIntegral.integral_congr (g := fun _ => 0) fun t k => ih t (by simpa [h] using k.2)).trans (by simp)
theorem cmpd {f g f' g' : ℝ → ℝ} {a z : ℝ} (df : ∀ t, HasDerivAt f (f' t) t) (dg : ∀ t, HasDerivAt g (g' t) t) (h : a ≤ z) (l : ∀ t, a ≤ t → t ≤ z → f' t ≤ g' t) : f z-f a ≤ g z-g a := by
  rcases h.eq_or_lt with rfl|h; /-> h : a ≤ a;  l : ∀ (t : ℝ), a ≤ t → t ≤ a → f' t ≤ g' t  ⊢ f a - f a ≤ g a - g a -/ simp
  --> h : a < z
  obtain ⟨t,p,q⟩ := exists_hasDerivAt_eq_slope (fun t => g t-f t) _ h (fun t _ => ((dg t).sub (df t)).continuousAt.continuousWithinAt) fun t _ => (dg t).sub (df t)
  --> t : ℝ;  p : t ∈ Set.Ioo a z;  q : g' t - f' t = (g z - f z - (g a - f a)) / (z - a)
  have := sub_nonneg.2 (l t p.1.le p.2.le); rw [q,le_div_iff₀ (by linarith)] at this; /-> this : 0 * (z - a) ≤ g z - f z - (g a - f a) -/ linarith
theorem PI_b (n) : (∀ z, 0 ≤ PI n z) ∧ (∀ z ≥ 0, PI n z ≤ z^n/n.factorial) ∧ ∀ z ≥ 0.0001, (z-0.0001)^n/n.factorial ≤ PI n z := by
  induction n with
  --> ⊢ (∀ (z : ℝ), 0 ≤ PI 0 z) ∧ (∀ z ≥ 0, PI 0 z ≤ z ^ 0 / ↑(Nat.factorial 0)) ∧ ∀ z ≥ 1e-4, (z - 1e-4) ^ 0 / ↑(Nat.factorial 0) ≤ PI 0 z
  | zero => exact ⟨fun _ => Real.smoothTransition.nonneg _,fun z _ => by simpa [PI] using Real.smoothTransition.le_one _,fun z h => by simpa [PI] using (Real.smoothTransition.one_of_one_le (by linarith)).ge⟩
  | succ n ih =>
    --> ih : (∀ (z : ℝ), 0 ≤ PI n z) ∧ (∀ z ≥ 0, PI n z ≤ z ^ n / ↑n.factorial) ∧ ∀ z ≥ 1e-4, (z - 1e-4) ^ n / ↑n.factorial ≤ PI n z
    --> ⊢ (∀ (z : ℝ), 0 ≤ PI (n + 1) z) ∧ (∀ z ≥ 0, PI (n + 1) z ≤ z ^ (n + 1) / ↑(n + 1).factorial) ∧ ∀ z ≥ 1e-4, (z - 1e-4) ^ (n + 1) / ↑(n + 1).factorial ≤ PI (n + 1) z
    have d (a z : ℝ) : HasDerivAt (fun z => (z-a)^(n+1)/(n+1).factorial) ((z-a)^n/n.factorial) z :=
      ((((hasDerivAt_id' z).sub_const a).pow (n+1)).div_const _).congr_deriv (by simp [Nat.factorial_succ]; /-> a z : ℝ  ⊢ (↑n + 1) * (z - a) ^ n / ((↑n + 1) * ↑n.factorial) = (z - a) ^ n / ↑n.factorial -/ field_simp)
    have p (z) : 0 ≤ PI (n+1) z := (le_total z 0).elim (fun h => (PI_z _ _ h).ge) fun h => intervalIntegral.integral_nonneg h fun t _ => ih.1 t
    refine ⟨p,fun z h => ?_,fun z h => ?_⟩
    --> z : ℝ;  h : z ≥ 0  ⊢ PI (n + 1) z ≤ z ^ (n + 1) / ↑(n + 1).factorial
    · simpa [PI_z] using cmpd (PI_d n) (d 0) h fun t a _ => by simpa using ih.2.1 t a
    --> z : ℝ;  h : z ≥ 1e-4
    · have := cmpd (d 0.0001) (PI_d n) h fun t a _ => ih.2.2 t a
      --> this : (z - 1e-4) ^ (n + 1) / ↑(n + 1).factorial - (1e-4 - 1e-4) ^ (n + 1) / ↑(n + 1).factorial ≤ PI (n + 1) z - PI (n + 1) 1e-4
      simp at this; /-> this : (z - 1e-4) ^ (n + 1) / ↑(n + 1).factorial ≤ PI (n + 1) z - PI (n + 1) 1e-4 -/ linarith [p 0.0001]
def cu (s : ℝ) := PI 4 (1-s/(77/50)^2)/PI 4 1
@[fun_prop] theorem scu : Sm cu := ((PI_sm 4).comp (by fun_prop)).div_const _
theorem dcu (n) (h : n ≤ 4) : deriv^[n] cu = fun s => (-1/(77/50)^2)^n*PI (4-n) (1-s/(77/50)^2)/PI 4 1 := by
  induction n with
  --> h : 0 ≤ 4
  --> ⊢ deriv^[0] cu = fun s => (-1 / (77 / 50) ^ 2) ^ 0 * PI (4 - 0) (1 - s / (77 / 50) ^ 2) / PI 4 1
  | zero => ext; /-> x✝ : ℝ  ⊢ deriv^[0] cu x✝ = (-1 / (77 / 50) ^ 2) ^ 0 * PI (4 - 0) (1 - x✝ / (77 / 50) ^ 2) / PI 4 1 -/ simp [cu]
  | succ n ih =>
    --> ih : n ≤ 4 → deriv^[n] cu = fun s => (-1 / (77 / 50) ^ 2) ^ n * PI (4 - n) (1 - s / (77 / 50) ^ 2) / PI 4 1
    --> h : n + 1 ≤ 4
    --> ⊢ deriv^[n + 1] cu = fun s => (-1 / (77 / 50) ^ 2) ^ (n + 1) * PI (4 - (n + 1)) (1 - s / (77 / 50) ^ 2) / PI 4 1
    rw [Function.iterate_succ_apply',ih (by omega),show 4-n = 4-(n+1)+1 by omega]; ext s
    --> s : ℝ
    --> ⊢ deriv (fun s => (-1 / (77 / 50) ^ 2) ^ n * PI (4 - (n + 1) + 1) (1 - s / (77 / 50) ^ 2) / PI 4 1) s = …
    exact ((((PI_d _ _).comp s (((hasDerivAt_id' s).div_const _).const_sub 1)).const_mul _).div_const _).deriv.trans (by ring)
theorem cu_b (P y) : let r := ‖y-P‖; let c := (rd cu P · y); (0 ≤ c 0 ∧ c 0 ≤ 1 ∧ c 1 ≤ 0 ∧ 0 ≤ c 2 ∧ c 3 ≤ 0) ∧ 1-c 0 ≤ 1.69*r^2 ∧
    -2*r*c 1 ≤ 2.25*bu r ∧ -c 1 ≤ 1.88*bu r ∧ r*c 2 ≤ 2.06*bu r ∧ c 0 ≤ 1.12*bu r ∧ c 0 ≤ 2.65*bu r^3 ∧ c 0 ≤ bu r*(1.01+0.66*r) := by
  simp (disch := omega) only [rd,dcu,ss_eq,Nat.reduceSub]
  have r0 := norm_nonneg (y-P); generalize ‖y-P‖ = r at *
  --> r : ℝ;  r0 : 0 ≤ r  ⊢ (long)
  rcases le_total (77/50) r with h|h
  --> h : 77 / 50 ≤ r  ⊢ (long)
  · simp [bu_out h,PI_z _ (1-r^2/(77/50)^2) (by rw [sub_nonpos,one_le_div (by norm_num)]; gcongr)]; /-> ⊢ 1 ≤ 1.69 * r ^ 2 -/ nlinarith
  --> h : r ≤ 77 / 50  ⊢ (long)
  rw [bu_in h]
  obtain ⟨x,rfl⟩ : ∃ x, r = (77/50)*x := ⟨r/(77/50),by ring⟩
  have a : 0 ≤ x := by linarith
  have b : x ≤ 1 := by linarith
  rw [show ((77/50)*x)^2/(77/50)^2 = x^2 by ring]
  have z0 : 0 ≤ 1-x^2 := by nlinarith
  have z1 : 1-x^2 ≤ 1 := by nlinarith
  have N : 100/2401 ≤ PI 4 1 := le_trans (by norm_num [Nat.factorial]) ((PI_b 4).2.2 1 (by norm_num))
  have N0 : 0 < PI 4 1 := by linarith
  have l (n) := div_nonneg ((PI_b n).1 (1-x^2)) N0.le
  --> l : ∀ (n : ℕ), 0 ≤ PI n (1 - x ^ 2) / PI 4 1  ⊢ (long)
  have u (n) := div_le_div₀ (by positivity) ((PI_b n).2.1 _ z0) (by norm_num) N
  --> u : ∀ (n : ℕ), PI n (1 - x ^ 2) / PI 4 1 ≤ (1 - x ^ 2) ^ n / ↑n.factorial / (100 / 2401)  ⊢ (long)
  have m : PI 4 (1-x^2)/PI 4 1 ≤ 1 := (div_le_one N0).2 (by linarith [cmpd (hasDerivAt_const · 0) (PI_d 3) z1 fun t _ _ => (PI_b 3).1 t])
  have k := cmpd (PI_d 3) (fun t => (hasDerivAt_id' t).div_const 6) z1 fun t p q => ((PI_b 3).2.1 t (z0.trans p)).trans (by have := pow_le_one₀ (n := 3) (z0.trans p) q; norm_num [Nat.factorial]; /-> t : ℝ;  p : 1 - x ^ 2 ≤ t;  q : t ≤ 1;  this : t ^ 3 ≤ 1  ⊢ t ^ 3 / 6 ≤ 1 / 6 -/ linarith)
  --> k : PI (3 + 1) 1 - PI (3 + 1) (1 - x ^ 2) ≤ 1 / 6 - (1 - x ^ 2) / 6  ⊢ (long)
  have k : 1-4.002*x^2 ≤ PI 4 (1-x^2)/PI 4 1 := by rw [le_div_iff₀ N0]; /-> ⊢ (1 - 4.002 * x ^ 2) * PI 4 1 ≤ PI 4 (1 - x ^ 2) -/ nlinarith
  have u2 := u 2; have u3 := u 3; have u4 := u 4
  --> u2 : PI 2 (1 - x ^ 2) / PI 4 1 ≤ (1 - x ^ 2) ^ 2 / ↑(Nat.factorial 2) / (100 / 2401)
  --> u3 : PI 3 (1 - x ^ 2) / PI 4 1 ≤ (1 - x ^ 2) ^ 3 / ↑(Nat.factorial 3) / (100 / 2401)
  --> u4 : PI 4 (1 - x ^ 2) / PI 4 1 ≤ (1 - x ^ 2) ^ 4 / ↑(Nat.factorial 4) / (100 / 2401)  ⊢ (long)
  norm_num [Nat.factorial] at u2 u3 u4
  --> u2 : PI 2 (1 - x ^ 2) / PI 4 1 ≤ (1 - x ^ 2) ^ 2 / 2 / (100 / 2401)
  --> u3 : PI 3 (1 - x ^ 2) / PI 4 1 ≤ (1 - x ^ 2) ^ 3 / 6 / (100 / 2401)
  --> u4 : PI 4 (1 - x ^ 2) / PI 4 1 ≤ (1 - x ^ 2) ^ 4 / 24 / (100 / 2401)  ⊢ (long)
  simp only [mul_div_assoc]
  have H (c : ℝ) (i j) := mul_nonneg (bn a b i j) (sq_nonneg (x-c))
  --> H : ∀ (c : ℝ) (i j : ℕ), 0 ≤ x ^ i * (1 - x) ^ j * (x - c) ^ 2  ⊢ (long)
  refine ⟨⟨by linarith [l 4],by linarith,by linarith [l 3],by linarith [l 2],by linarith [l 1]⟩,by linarith,?_,?_,?_,?_,?_,?_⟩
  --> ⊢ -2 * (77 / 50 * x) * ((-1 / (77 / 50) ^ 2) ^ 1 * (PI 3 (1 - x ^ 2) / PI 4 1)) ≤ 2.25 * (1 - 77 / 50 * (x / (77 / 50)))
  · linarith [mul_le_mul_of_nonneg_left u3 a,H 0.5 4 1,H 0.5 3 1,H 0.5 2 1,H 0.5 1 1,H 0.5 0 1,bn a b 0 7,bn a b 1 6,bn a b 2 5,bn a b 3 4,bn a b 4 3,bn a b 5 2,bn a b 6 1,bn a b 7 0,H 0.5 3 2,H 0.5 2 2,H 0.5 1 2,H 0.5 0 2]
  --> ⊢ -((-1 / (77 / 50) ^ 2) ^ 1 * (PI 3 (1 - x ^ 2) / PI 4 1)) ≤ 1.88 * (1 - 77 / 50 * (x / (77 / 50)))
  · linarith [H 0.2 3 1,H 0.2 2 2,H 0.2 1 3,H 0.2 0 4,bn a b 0 6,bn a b 1 5,bn a b 2 4,bn a b 3 3,bn a b 4 2,bn a b 5 1,bn a b 6 0]
  --> ⊢ 77 / 50 * x * ((-1 / (77 / 50) ^ 2) ^ 2 * (PI 2 (1 - x ^ 2) / PI 4 1)) ≤ 2.06 * (1 - 77 / 50 * (x / (77 / 50)))
  · linarith [mul_le_mul_of_nonneg_left u2 a,H 0.64 2 1,H 0.64 1 2,H 0.64 0 3,bn a b 0 5,bn a b 1 4,bn a b 2 3,bn a b 3 2,bn a b 4 1,bn a b 5 0]
  --> ⊢ (-1 / (77 / 50) ^ 2) ^ 0 * (PI 4 (1 - x ^ 2) / PI 4 1) ≤ 1.12 * (1 - 77 / 50 * (x / (77 / 50)))
  · linarith [H 0.15 5 1,H 0.15 4 2,H 0.15 3 3,H 0.15 2 4,H 0.15 1 5,H 0.15 0 6,bn a b 0 8,bn a b 1 7,bn a b 2 6,bn a b 3 5,bn a b 4 4,bn a b 5 3,bn a b 6 2,bn a b 7 1,bn a b 8 0]
  --> ⊢ (-1 / (77 / 50) ^ 2) ^ 0 * (PI 4 (1 - x ^ 2) / PI 4 1) ≤ 2.65 * (1 - 77 / 50 * (x / (77 / 50))) ^ 3
  · linarith [H 0.6 3 3,H 0.6 2 4,H 0.6 1 5,H 0.6 0 6,bn a b 0 8,bn a b 1 7,bn a b 2 6,bn a b 3 5,bn a b 4 4,bn a b 5 3,bn a b 6 2,bn a b 7 1,bn a b 8 0]
  --> ⊢ (-1 / (77 / 50) ^ 2) ^ 0 * (PI 4 (1 - x ^ 2) / PI 4 1) ≤ (1 - 77 / 50 * (x / (77 / 50))) * (1.01 + 0.66 * (77 / 50 * x))
  · linarith [bn a b 0 8,bn a b 1 7,bn a b 2 6,bn a b 3 5,bn a b 4 4,bn a b 5 3,bn a b 6 2,bn a b 7 1,bn a b 8 0]
variable {e : Ep} {P Q y : Space}
theorem cu_out (h : (77/50) ≤ ‖y-P‖) : rd cu P 0 y = 0 := by
  obtain ⟨⟨a,-⟩,-,-,-,-,b,-⟩ := cu_b P y; rw [bu_out h] at b; /-> a : 0 ≤ (fun x => rd cu P x y) 0;  b : (fun x => rd cu P x y) 0 ≤ 1.12 * 0 -/ linarith
theorem et_mono (e P y) (p : Fin 3 → ℝ) : -2.25*bu ‖y-P‖*n2 p ≤ ∑ k, ∑ l, pd (unit k) (et cu e P l) y*p k*p l := by
  obtain ⟨⟨a,-,b,-⟩,-,c,-⟩ := cu_b P y; dsimp only at a b c
  --> a : 0 ≤ rd cu P 0 y;  b : rd cu P 1 y ≤ 0;  c : -2 * ‖y - P‖ * rd cu P 1 y ≤ 2.25 * bu ‖y - P‖
  have h := hh0 e P y; have n := n20 p
  --> h : 0 < hh e P y;  n : 0 ≤ n2 p
  have i : 0 ≤ 1-yc P 0 y^2*hh e P y^2 := by grw [xle]; /-> ⊢ 0 ≤ 1 - ss P y * hh e P y ^ 2 -/ linarith [hh2 e P y]
  have j : 0 ≤ n2 p-hh e P y^2*dy P y p^2 := by grw [dy_le]; /-> ⊢ 0 ≤ n2 p - hh e P y ^ 2 * (n2 p * ss P y) -/ nlinarith [hh2 e P y]
  rw [het scu]; refine le_add_of_le_of_nonneg ?_ (by positivity)
  --> ⊢ -2.25 * bu ‖y - P‖ * n2 p ≤ 2 * rd cu P 1 y * (dy P y p * ∑ k, gg e P y k * p k)
  have : dy P y p*∑ k, gg e P y k*p k ≤ ‖y-P‖*n2 p := le_of_sq_le_sq (by
    --> ⊢ (dy P y p * ∑ k, gg e P y k * p k) ^ 2 ≤ (‖y - P‖ * n2 p) ^ 2
    rw [mul_pow]; grw [cs3,gg_le,dy_le,ss_eq]; linarith) (by positivity)
  nlinarith
theorem et_rem (r0 : 0 < ‖y-P‖) : dv (gr (dv (et cu e P))) y/4 ≤ rd cu P 0 y*(-V1 e P y+V2 e P y*yc P 0 y^2)+bu ‖y-P‖*(1.13/‖y-P‖+12.4) := by
  obtain ⟨⟨-,-,c1,c2,c3⟩,-,-,d1,d2,-⟩ := cu_b P y; dsimp only at c1 c2 c3 d1 d2
  --> c1 : rd cu P 1 y ≤ 0;  c2 : 0 ≤ rd cu P 2 y;  c3 : rd cu P 3 y ≤ 0
  --> d1 : -rd cu P 1 y ≤ 1.88 * bu ‖y - P‖;  d2 : ‖y - P‖ * rd cu P 2 y ≤ 2.06 * bu ‖y - P‖
  obtain ⟨t,a,b,h⟩ := hht e P y r0; obtain ⟨m,m0,m1,hm⟩ := xm P y
  --> t : ℝ;  a : 0 ≤ t;  b : t ≤ 1;  h : hh e P y = t / ‖y - P‖;  m : ℝ;  m0 : 0 ≤ m;  m1 : m ≤ 1
  --> hm : yc P 0 y ^ 2 = m * ss P y
  rw [dde scu,hm,h,ss_eq]; generalize ‖y-P‖ = r at *
  --> r : ℝ;  r0 : 0 < r;  d1 : -rd cu P 1 y ≤ 1.88 * bu r;  d2 : r * rd cu P 2 y ≤ 2.06 * bu r
  --> h : hh e P y = t / r  ⊢ (long)
  have mix (u v : ℝ) (p : 0 ≤ u) (q : 0 ≤ v) : 0 ≤ (1-m)*u+m*v := by nlinarith
  have A := mix (0.6+t*(9*t^4/4-13*t^2/2+25/4)) (0.6+t*(-45*t^6/4+123*t^4/4-103*t^2/4+25/4)) (by linarith [bn a b 0 8,bn a b 1 7,bn a b 2 6,bn a b 3 5,bn a b 4 4,bn a b 5 3,bn a b 6 2,bn a b 7 1,bn a b 8 0]) (by
    --> ⊢ 0 ≤ 0.6 + t * (-45 * t ^ 6 / 4 + 123 * t ^ 4 / 4 - 103 * t ^ 2 / 4 + 25 / 4)
    have H (i j) := mul_nonneg (bn a b i j) (sq_nonneg (t-0.8))
    --> H : ∀ (i j : ℕ), 0 ≤ t ^ i * (1 - t) ^ j * (t - 0.8) ^ 2
    linarith [bn a b 0 9,bn a b 1 8,bn a b 2 7,bn a b 3 6,bn a b 4 5,bn a b 5 4,bn a b 6 3,bn a b 7 2,bn a b 8 1,bn a b 9 0,H 0 7,H 1 6,H 2 5,H 3 4,H 4 3,H 5 2,H 6 1,H 7 0])
  --> A : 0 ≤ (1 - m) * (0.6 + t * (9 * t ^ 4 / 4 - 13 * t ^ 2 / 2 + 25 / 4)) + m * (0.6 + t * (-45 * t ^ 6 / 4 + 123 * t ^ 4 / 4 - 103 * t ^ 2 / 4 + 25 / 4))
  --> ⊢ (long)
  have B := mix (6-t*(6-3*t^2/2)) (6-t*(13-25*t^2/2+9*t^4/2)) (by linarith [bn a b 0 4,bn a b 1 3,bn a b 2 2,bn a b 3 1,bn a b 4 0]) (by linarith [bn a b 0 16,bn a b 1 15,bn a b 2 14,bn a b 3 13,bn a b 4 12,bn a b 5 11,bn a b 6 10,bn a b 7 9,bn a b 8 8,bn a b 9 7,bn a b 10 6,bn a b 11 5,bn a b 12 4,bn a b 13 3,bn a b 14 2,bn a b 15 1,bn a b 16 0])
  --> B : 0 ≤ (1 - m) * (6 - t * (6 - 3 * t ^ 2 / 2)) + m * (6 - t * (13 - 25 * t ^ 2 / 2 + 9 * t ^ 4 / 2))
  --> ⊢ (long)
  have C := mix t (t*(3-t^2)) a (by linarith [bn a b 0 3,bn a b 1 2,bn a b 2 1,bn a b 3 0])
  --> C : 0 ≤ (1 - m) * t + m * (t * (3 - t ^ 2))  ⊢ (long)
  have b0 := bu0 r
  --> b0 : 0 ≤ bu r  ⊢ (long)
  field_simp
  linarith [mul_nonneg A (neg_nonneg.2 c1),mul_nonneg (mul_nonneg B c2) (sq_nonneg r),mul_nonneg (mul_nonneg C (neg_nonneg.2 c3)) (pow_nonneg r0.le 4),mul_le_mul_of_nonneg_left d2 r0.le,mul_nonneg b0 r0.le]
theorem et_abs (e P y k) : |et cu e P k y| ≤ 1 := by
  obtain ⟨⟨a,b,-⟩,-⟩ := cu_b P y
  --> a : 0 ≤ (fun x => rd cu P x y) 0;  b : (fun x => rd cu P x y) 0 ≤ 1
  have := gg_le e P y
  --> this : n2 (gg e P y) ≤ 1
  rw [et,abs_mul,abs_of_nonneg a]; refine mul_le_one₀ b (abs_nonneg _) ((sq_le_one_iff_abs_le_one _).1 ?_)
  --> ⊢ gg e P y k ^ 2 ≤ 1
  exact (single_le_sum (f := fun k => gg e P y k^2) (fun _ _ => sq_nonneg _) (mem_univ k)).trans (by rwa [Fin.sum_univ_three])
theorem et_dv (r0 : 0 < ‖y-P‖) : |dv (et cu e P) y| ≤ 30*(1/‖y-P‖) := by
  obtain ⟨⟨c0,d0,c1,-⟩,-,d1,-⟩ := cu_b P y; dsimp only at c0 d0 c1 d1
  --> c0 : 0 ≤ rd cu P 0 y;  d0 : rd cu P 0 y ≤ 1;  c1 : rd cu P 1 y ≤ 0
  --> d1 : -2 * ‖y - P‖ * rd cu P 1 y ≤ 2.25 * bu ‖y - P‖
  obtain ⟨t,a,b,h⟩ := hht e P y r0; obtain ⟨m,m0,m1,hm⟩ := xm P y
  --> t : ℝ;  a : 0 ≤ t;  b : t ≤ 1;  h : hh e P y = t / ‖y - P‖;  m : ℝ;  m0 : 0 ≤ m;  m1 : m ≤ 1
  --> hm : yc P 0 y ^ 2 = m * ss P y
  simp only [dve scu]; rw [hm,h,ss_eq]; generalize ‖y-P‖ = r at *
  --> r : ℝ;  r0 : 0 < r;  d1 : -2 * r * rd cu P 1 y ≤ 2.25 * bu r;  h : hh e P y = t / r
  --> ⊢ |3 * (t / r) ^ 5 * r ^ 2 * rd cu P 0 y * (m * r ^ 2) / 2 - (t / r) ^ 3 * r ^ 2 * rd cu P 0 y / 2 - (t / r) ^ 3 * r ^ 2 * rd cu P 1 y * (m * r ^ 2) - 7 * (t / r) ^ 3 * rd cu P 0 y * (m * r ^ 2) / 2 + t / r * r ^ 2 * rd cu P 1 y + 5 * (t / r) * rd cu P 0 y / 2 + 2 * (t / r) * rd cu P 1 y * (m * r ^ 2)| ≤ 30 * (1 / r)
  have : r*bu r ≤ 0.5 := by rcases le_total r (77/50) with h|h; rw [bu_in h]; linarith [sq_nonneg (r-0.77)]; rw [bu_out h]; /-> h : 77 / 50 ≤ r  ⊢ r * 0 ≤ 0.5 -/ linarith
  have H (c : ℝ) (p : 0 ≤ c) (q : c ≤ 1) (i j : ℕ) : 0 ≤ c*t^i*m^j ∧ c*t^i*m^j ≤ 1 := ⟨by positivity,mul_le_one₀ (mul_le_one₀ q (by positivity) (pow_le_one₀ a b)) (by positivity) (pow_le_one₀ m0 m1)⟩
  have A := H _ c0 d0; have B := H (-rd cu P 1 y*r^2) (by nlinarith) (by nlinarith)
  --> A : ∀ (i j : ℕ), 0 ≤ rd cu P 0 y * t ^ i * m ^ j ∧ rd cu P 0 y * t ^ i * m ^ j ≤ 1
  --> B : ∀ (i j : ℕ), 0 ≤ -rd cu P 1 y * r ^ 2 * t ^ i * m ^ j ∧ -rd cu P 1 y * r ^ 2 * t ^ i * m ^ j ≤ 1
  rw [abs_le]; /-> ⊢ -(30 * (1 / r)) ≤ … ∧ 3 * (t / r) ^ 5 * r ^ 2 * rd cu P 0 y * (m * r ^ 2) / 2 - (t / r) ^ 3 * r ^ 2 * rd cu P 0 y / 2 - (t / r) ^ 3 * r ^ 2 * rd cu P 1 y * (m * r ^ 2) - 7 * (t / r) ^ 3 * rd cu P 0 y * (m * r ^ 2) / 2 + t / r * r ^ 2 * rd cu P 1 y + 5 * (t / r) * rd cu P 0 y / 2 + 2 * (t / r) * rd cu P 1 y * (m * r ^ 2) ≤ 30 * (1 / r) -/ constructor <;> field_simp <;> linarith [A 5 1,A 3 1,A 3 0,A 1 0,B 3 1,B 1 1,B 1 0]
theorem et_force (r0 : 0 < ‖y-Q‖) : -∑ k, et cu e P k y*pd (unit k) (vv e) (y-Q) ≤ rd cu P 0 y/‖y-Q‖^2 := by
  obtain ⟨a,-,b,-⟩ := Vb e Q y r0; have c := (cu_b P y).1.1; dsimp only at c
  --> a : 0 ≤ V1 e Q y;  b : V1 e Q y ≤ 1 / ‖y - Q‖ ^ 3;  c : 0 ≤ rd cu P 0 y
  have : dy Q y (gg e P y) ≤ ‖y-Q‖ := le_of_sq_le_sq (by grw [dy_le,ss_eq,gg_le,one_mul]) r0.le
  calc _ = rd cu P 0 y*V1 e Q y*dy Q y (gg e P y) := by simp only [pvv,et,dy,Fin.sum_univ_three]; /-> ⊢ -(rd cu P 0 y * gg e P y 0 * (-V1 e Q y * yc Q 0 y) + rd cu P 0 y * gg e P y 1 * (-V1 e Q y * yc Q 1 y) + rd cu P 0 y * gg e P y 2 * (-V1 e Q y * yc Q 2 y)) = rd cu P 0 y * V1 e Q y * (gg e P y 0 * yc Q 0 y + gg e P y 1 * yc Q 1 y + gg e P y 2 * yc Q 2 y) -/ ring
    _ ≤ _ := by grw [this,b]; apply le_of_eq; /-> ⊢ rd cu P 0 y * (1 / ‖y - Q‖ ^ 3) * ‖y - Q‖ = rd cu P 0 y / ‖y - Q‖ ^ 2 -/ field_simp

end QM
end
end

-- Module T0
section
noncomputable section
namespace QM
open Filter Topology Finset
set_option maxHeartbeats 2000000

def cs (b : ℝ) (y : Space) := Real.cos (1.8*y 0+b)
def sn (b : ℝ) (y : Space) := Real.sin (1.8*y 0+b)
def b1 := -(Real.pi/2)
variable {c : ℝ → ℝ} {P y : Space} {b : ℝ}
@[fun_prop] theorem smcs (b) : Sm (cs b) := by unfold cs; /-> ⊢ ContDiff ℝ ↑⊤ fun y => Real.cos (1.8 * y.ofLp 0 + b) -/ fun_prop
@[fun_prop] theorem smsn (b) : Sm (sn b) := by unfold sn; /-> ⊢ ContDiff ℝ ↑⊤ fun y => Real.sin (1.8 * y.ofLp 0 + b) -/ fun_prop
@[fun_prop] theorem dcs (b) : Differentiable ℝ (cs b) := sm_diff (smcs _)
@[fun_prop] theorem dsn (b) : Differentiable ℝ (sn b) := sm_diff (smsn _)
theorem pcs (k) : pd (unit k) (cs b) y = -1.8*dl 0 k*sn b y := by
  unfold cs; rw [pd_comp (Real.hasDerivAt_cos _) (by fun_prop)]; pds [pd_coord,dl,sn]; /-> ⊢ -Real.sin (1.8 * y.ofLp 0 + b) * ((0 * y.ofLp 0 + 1.8 * if 0 = k then 1 else 0) + 0) = (-1.8 * if 0 = k then 1 else 0) * Real.sin (1.8 * y.ofLp 0 + b) -/ ring
theorem psn (k) : pd (unit k) (sn b) y = 1.8*dl 0 k*cs b y := by
  unfold sn; rw [pd_comp (Real.hasDerivAt_sin _) (by fun_prop)]; pds [pd_coord,dl,cs]; /-> ⊢ Real.cos (1.8 * y.ofLp 0 + b) * ((0 * y.ofLp 0 + 1.8 * if 0 = k then 1 else 0) + 0) = (1.8 * if 0 = k then 1 else 0) * Real.cos (1.8 * y.ofLp 0 + b) -/ ring
theorem cs1 : cs b1 y = sn 0 y := by simp [cs,sn,b1,← sub_eq_add_neg,Real.cos_sub_pi_div_two]
theorem sn1 : sn b1 y = -cs 0 y := by simp [cs,sn,b1,← sub_eq_add_neg,Real.sin_sub_pi_div_two]
theorem trg (y) {a b : ℝ} (h : a = (cs 0 y^2+sn 0 y^2)*b) : a = b := by simpa [cs,sn] using h
macro "trig" y:term : tactic => `(tactic| (apply trg $y; simp only [cs1,sn1]; fin3))
def FF (c : ℝ → ℝ) (P : Space) (b : ℝ) (y : Space) := rd c P 0 y*cs b y
theorem FF_eq : FF c P b = fun y => rd c P 0 y*cs b y := rfl
theorem gr_eq (F : F1) (k) : gr F k = pd (unit k) F := rfl
@[fun_prop] theorem sFF (h : Sm c) (P b) : Sm (FF c P b) := by unfold FF; /-> ⊢ ContDiff ℝ ↑⊤ fun y => rd c P 0 y * cs b y -/ fun_prop
theorem fa0 (hc : Sm c) (P b) : gr (FF c P b) 0 = fun y => (2*cs b y*rd c P 1 y*yc P 0 y - 9*sn b y*rd c P 0 y/5) := by
  ext y; simp only [gr_eq,FF_eq]; pds [pyc,pss,prd hc,pcs,psn]; /-> y : Space  ⊢ rd c P (0 + 1) y * (2 * yc P 0 y) * cs b y + rd c P 0 y * (-1.8 * dl 0 0 * sn b y) = … -/ fin3
theorem fa1 (hc : Sm c) (P b) : gr (FF c P b) 1 = fun y => (2*cs b y*rd c P 1 y*yc P 1 y) := by
  ext y; simp only [gr_eq,FF_eq]; pds [pyc,pss,prd hc,pcs,psn]; fin3
theorem fa2 (hc : Sm c) (P b) : gr (FF c P b) 2 = fun y => (2*cs b y*rd c P 1 y*yc P 2 y) := by
  ext y; simp only [gr_eq,FF_eq]; pds [pyc,pss,prd hc,pcs,psn]; fin3
theorem fa00 (hc : Sm c) (P b) : gr (gr (FF c P b) 0) 0 = fun y => (-81*cs b y*rd c P 0 y/25 + 2*cs b y*rd c P 1 y + 4*cs b y*rd c P 2 y*yc P 0 y^2 - 36*sn b y*rd c P 1 y*yc P 0 y/5) := by
  ext y; simp only [fa0 hc]; simp only [gr_eq]; pds [pyc,pss,prd hc,pcs,psn]; /-> y : Space  ⊢ ((0 * cs b y + 2 * (-1.8 * dl 0 0 * sn b y)) * rd c P 1 y + 2 * cs b y * (rd c P (1 + 1) y * (2 * yc P 0 y))) * yc P 0 y + 2 * cs b y * rd c P 1 y * dl 0 0 - ((0 * sn b y + 9 * (1.8 * dl 0 0 * cs b y)) * rd c P 0 y + 9 * sn b y * (rd c P (0 + 1) y * (2 * yc P 0 y))) / 5 = … -/ fin3
theorem fa01 (hc : Sm c) (P b) : gr (gr (FF c P b) 0) 1 = fun y => (4*cs b y*rd c P 2 y*yc P 0 y*yc P 1 y - 18*sn b y*rd c P 1 y*yc P 1 y/5) := by
  ext y; simp only [fa0 hc]; simp only [gr_eq]; pds [pyc,pss,prd hc,pcs,psn]; fin3
theorem fa02 (hc : Sm c) (P b) : gr (gr (FF c P b) 0) 2 = fun y => (4*cs b y*rd c P 2 y*yc P 0 y*yc P 2 y - 18*sn b y*rd c P 1 y*yc P 2 y/5) := by
  ext y; simp only [fa0 hc]; simp only [gr_eq]; pds [pyc,pss,prd hc,pcs,psn]; fin3
theorem fa10 (hc : Sm c) (P b) : gr (gr (FF c P b) 1) 0 = fun y => (4*cs b y*rd c P 2 y*yc P 0 y*yc P 1 y - 18*sn b y*rd c P 1 y*yc P 1 y/5) := by
  ext y; simp only [fa1 hc]; simp only [gr_eq]; pds [pyc,pss,prd hc,pcs,psn]; fin3
theorem fa11 (hc : Sm c) (P b) : gr (gr (FF c P b) 1) 1 = fun y => (2*cs b y*rd c P 1 y + 4*cs b y*rd c P 2 y*yc P 1 y^2) := by
  ext y; simp only [fa1 hc]; simp only [gr_eq]; pds [pyc,pss,prd hc,pcs,psn]; fin3
theorem fa12 (hc : Sm c) (P b) : gr (gr (FF c P b) 1) 2 = fun y => (4*cs b y*rd c P 2 y*yc P 1 y*yc P 2 y) := by
  ext y; simp only [fa1 hc]; simp only [gr_eq]; pds [pyc,pss,prd hc,pcs,psn]; /-> y : Space  ⊢ ((0 * cs b y + 2 * (-1.8 * dl 0 2 * sn b y)) * rd c P 1 y + 2 * cs b y * (rd c P (1 + 1) y * (2 * yc P 2 y))) * yc P 1 y + 2 * cs b y * rd c P 1 y * dl 1 2 = … -/ fin3
theorem fa20 (hc : Sm c) (P b) : gr (gr (FF c P b) 2) 0 = fun y => (4*cs b y*rd c P 2 y*yc P 0 y*yc P 2 y - 18*sn b y*rd c P 1 y*yc P 2 y/5) := by
  ext y; simp only [fa2 hc]; simp only [gr_eq]; pds [pyc,pss,prd hc,pcs,psn]; fin3
theorem fa21 (hc : Sm c) (P b) : gr (gr (FF c P b) 2) 1 = fun y => (4*cs b y*rd c P 2 y*yc P 1 y*yc P 2 y) := by
  ext y; simp only [fa2 hc]; simp only [gr_eq]; pds [pyc,pss,prd hc,pcs,psn]; fin3
theorem fa22 (hc : Sm c) (P b) : gr (gr (FF c P b) 2) 2 = fun y => (2*cs b y*rd c P 1 y + 4*cs b y*rd c P 2 y*yc P 2 y^2) := by
  ext y; simp only [fa2 hc]; simp only [gr_eq]; pds [pyc,pss,prd hc,pcs,psn]; fin3
theorem fd (hc : Sm c) (P b) : dv (gr (FF c P b)) = fun y => (4*cs b y*ss P y*rd c P 2 y - 81*cs b y*rd c P 0 y/25 + 6*cs b y*rd c P 1 y - 36*sn b y*rd c P 1 y*yc P 0 y/5) := by
  ext y; simp only [fa0 hc,fa1 hc,fa2 hc,dv,Fin.sum_univ_three]; pds [pyc,pss,prd hc,pcs,psn]; fin3
theorem fd0 (hc : Sm c) (P b) : gr (dv (gr (FF c P b))) 0 = fun y => (8*cs b y*ss P y*rd c P 3 y*yc P 0 y - 486*cs b y*rd c P 1 y*yc P 0 y/25 + 20*cs b y*rd c P 2 y*yc P 0 y - 36*sn b y*ss P y*rd c P 2 y/5 + 729*sn b y*rd c P 0 y/125 - 18*sn b y*rd c P 1 y - 72*sn b y*rd c P 2 y*yc P 0 y^2/5) := by
  ext y; simp only [fd hc]; simp only [gr_eq]; pds [pyc,pss,prd hc,pcs,psn]; fin3
theorem fd1 (hc : Sm c) (P b) : gr (dv (gr (FF c P b))) 1 = fun y => (8*cs b y*ss P y*rd c P 3 y*yc P 1 y - 162*cs b y*rd c P 1 y*yc P 1 y/25 + 20*cs b y*rd c P 2 y*yc P 1 y - 72*sn b y*rd c P 2 y*yc P 0 y*yc P 1 y/5) := by
  ext y; simp only [fd hc]; simp only [gr_eq]; pds [pyc,pss,prd hc,pcs,psn]; fin3
theorem fd2 (hc : Sm c) (P b) : gr (dv (gr (FF c P b))) 2 = fun y => (8*cs b y*ss P y*rd c P 3 y*yc P 2 y - 162*cs b y*rd c P 1 y*yc P 2 y/25 + 20*cs b y*rd c P 2 y*yc P 2 y - 72*sn b y*rd c P 2 y*yc P 0 y*yc P 2 y/5) := by
  ext y; simp only [fd hc]; simp only [gr_eq]; pds [pyc,pss,prd hc,pcs,psn]; fin3
theorem fj0 (hc : Sm c) (P) : (fun y => JJ (FF c P 0) 0 y+JJ (FF c P b1) 0 y) = fun y => (yc P 0 y*(96*ss P y^2*rd c P 2 y*rd c P 3 y - 1296*ss P y*rd c P 0 y*rd c P 3 y/25 + 5184*ss P y*rd c P 1 y*rd c P 2 y/25 + 48*ss P y*rd c P 1 y*rd c P 3 y + 208*ss P y*rd c P 2 y^2 + 39366*rd c P 0 y*rd c P 1 y/625 - 4212*rd c P 0 y*rd c P 2 y/25 - 648*rd c P 0 y*rd c P 3 y*yc P 0 y^2/25 + 5508*rd c P 1 y^2/25 + 648*rd c P 1 y*rd c P 2 y*yc P 0 y^2/25 + 120*rd c P 1 y*rd c P 2 y)) := by
  ext y; simp only [JJ,Fin.sum_univ_three,fa00 hc,fa01 hc,fa02 hc,fa10 hc,fa11 hc,fa12 hc,fa20 hc,fa21 hc,fa22 hc,fd0 hc,fd1 hc,fd2 hc]; simp only [gr_eq]; pds [pyc,prd hc,pcs,psn]; trig y
theorem fj1 (hc : Sm c) (P) : (fun y => JJ (FF c P 0) 1 y+JJ (FF c P b1) 1 y) = fun y => (yc P 1 y*(96*ss P y^2*rd c P 2 y*rd c P 3 y + 1296*ss P y*rd c P 1 y*rd c P 2 y/25 + 48*ss P y*rd c P 1 y*rd c P 3 y + 208*ss P y*rd c P 2 y^2 - 13122*rd c P 0 y*rd c P 1 y/625 - 324*rd c P 0 y*rd c P 2 y/25 - 648*rd c P 0 y*rd c P 3 y*yc P 0 y^2/25 + 2916*rd c P 1 y^2/25 + 648*rd c P 1 y*rd c P 2 y*yc P 0 y^2/25 + 120*rd c P 1 y*rd c P 2 y)) := …  -- left out, as it's much like another proof
theorem fj2 (hc : Sm c) (P) : (fun y => JJ (FF c P 0) 2 y+JJ (FF c P b1) 2 y) = fun y => (yc P 2 y*(96*ss P y^2*rd c P 2 y*rd c P 3 y + 1296*ss P y*rd c P 1 y*rd c P 2 y/25 + 48*ss P y*rd c P 1 y*rd c P 3 y + 208*ss P y*rd c P 2 y^2 - 13122*rd c P 0 y*rd c P 1 y/625 - 324*rd c P 0 y*rd c P 2 y/25 - 648*rd c P 0 y*rd c P 3 y*yc P 0 y^2/25 + 2916*rd c P 1 y^2/25 + 648*rd c P 1 y*rd c P 2 y*yc P 0 y^2/25 + 120*rd c P 1 y*rd c P 2 y)) := …  -- left out, as it's much like another proof
def pu0 (c : ℝ → ℝ) (P y : Space) := (-96*ss P y^3*rd c P 2 y*rd c P 4 y - 80*ss P y^3*rd c P 3 y^2 - 1944*ss P y^2*rd c P 1 y*rd c P 3 y/25 - 48*ss P y^2*rd c P 1 y*rd c P 4 y - 972*ss P y^2*rd c P 2 y^2/25 - 720*ss P y^2*rd c P 2 y*rd c P 3 y + 972*ss P y*rd c P 0 y*rd c P 3 y/25 + 160308*ss P y*rd c P 1 y^2/625 - 10692*ss P y*rd c P 1 y*rd c P 2 y/25 - 240*ss P y*rd c P 1 y*rd c P 3 y - 540*ss P y*rd c P 2 y^2 + 5961033*rd c P 0 y^2/31250 - 39366*rd c P 0 y*rd c P 1 y/625 + 486*rd c P 0 y*rd c P 2 y/5 - 729*rd c P 1 y^2/5 - 180*rd c P 1 y*rd c P 2 y)
def pu1 (c : ℝ → ℝ) (P y : Space) := (-96*ss P y^3*rd c P 2 y*rd c P 4 y - 80*ss P y^3*rd c P 3 y^2 + 1944*ss P y^2*rd c P 0 y*rd c P 4 y/25 - 5832*ss P y^2*rd c P 1 y*rd c P 3 y/25 - 48*ss P y^2*rd c P 1 y*rd c P 4 y - 2916*ss P y^2*rd c P 2 y^2/25 - 720*ss P y^2*rd c P 2 y*rd c P 3 y - 78732*ss P y*rd c P 0 y*rd c P 2 y/625 + 7776*ss P y*rd c P 0 y*rd c P 3 y/25 + 160308*ss P y*rd c P 1 y^2/625 - 17496*ss P y*rd c P 1 y*rd c P 2 y/25 - 240*ss P y*rd c P 1 y*rd c P 3 y - 540*ss P y*rd c P 2 y^2 + 5961033*rd c P 0 y^2/31250 - 39366*rd c P 0 y*rd c P 1 y/625 + 486*rd c P 0 y*rd c P 2 y/5 - 729*rd c P 1 y^2/5 - 180*rd c P 1 y*rd c P 2 y)
def pka (c : ℝ → ℝ) (P y : Space) := (16*ss P y^2*rd c P 2 y^2 - 324*ss P y*rd c P 0 y*rd c P 2 y/25 + 648*ss P y*rd c P 1 y^2/25 + 16*ss P y*rd c P 1 y*rd c P 2 y)
def pkb (c : ℝ → ℝ) (P y : Space) := (-324*ss P y*rd c P 0 y*rd c P 2 y/25 + 648*ss P y*rd c P 1 y^2/25 + 6561*rd c P 0 y^2/625 - 324*rd c P 0 y*rd c P 1 y/25)
def pkc (c : ℝ → ℝ) (P y : Space) := (324*ss P y*rd c P 0 y*rd c P 2 y/25 - 324*ss P y*rd c P 1 y^2/25)
def pkd (c : ℝ → ℝ) (P y : Space) := (4*rd c P 1 y^2)
def pmm (c : ℝ → ℝ) (P y : Space) := (4*ss P y*rd c P 1 y^2 + 81*rd c P 0 y^2/25)
def pna (c : ℝ → ℝ) (P y : Space) := (-8*ss P y*rd c P 1 y^2 + 81*rd c P 0 y^2/25)

def SS (F : F1) (y : Space) (p : Fin 3 → ℝ) := ∑ k, (∑ l, gr (gr F l) k y*p l)^2
theorem SS_eq (hc : Sm c) (p) : SS (FF c P 0) y p+SS (FF c P b1) y p = pkd c P y*n2 p+(16*ss P y*rd c P 2 y^2 + 324*rd c P 1 y^2/25 + 16*rd c P 1 y*rd c P 2 y)*dy P y p^2+2*(-324*rd c P 0 y*rd c P 2 y/25 + 324*rd c P 1 y^2/25)*yc P 0 y*dy P y p*p 0+(324*ss P y*rd c P 1 y^2/25 + 6561*rd c P 0 y^2/625 - 324*rd c P 0 y*rd c P 1 y/25)*p 0^2 := by
  simp only [SS,Fin.sum_univ_three,fa00 hc,fa01 hc,fa02 hc,fa10 hc,fa11 hc,fa12 hc,fa20 hc,fa21 hc,fa22 hc,pkd,n2,dy]; trig y
theorem k2_eq (hc : Sm c) (p u) : k2 (FF c P 0) y p u+k2 (FF c P b1) y p u = 3*(SS (FF c P 0) y p+SS (FF c P b1) y p)+(-96*ss P y^3*rd c P 2 y*rd c P 4 y - 80*ss P y^3*rd c P 3 y^2 - 1944*ss P y^2*rd c P 1 y*rd c P 3 y/25 - 48*ss P y^2*rd c P 1 y*rd c P 4 y - 972*ss P y^2*rd c P 2 y^2/25 - 720*ss P y^2*rd c P 2 y*rd c P 3 y + 972*ss P y*rd c P 0 y*rd c P 3 y/25 + 1944*ss P y*rd c P 0 y*rd c P 4 y*yc P 0 y^2/25 + 19683*ss P y*rd c P 1 y^2/625 - 10692*ss P y*rd c P 1 y*rd c P 2 y/25 - 3888*ss P y*rd c P 1 y*rd c P 3 y*yc P 0 y^2/25 - 240*ss P y*rd c P 1 y*rd c P 3 y - 1944*ss P y*rd c P 2 y^2*yc P 0 y^2/25 - 540*ss P y*rd c P 2 y^2 + 531441*rd c P 0 y^2/62500 - 39366*rd c P 0 y*rd c P 1 y/625 - 78732*rd c P 0 y*rd c P 2 y*yc P 0 y^2/625 + 486*rd c P 0 y*rd c P 2 y/5 + 6804*rd c P 0 y*rd c P 3 y*yc P 0 y^2/25 - 729*rd c P 1 y^2/5 - 6804*rd c P 1 y*rd c P 2 y*yc P 0 y^2/25 - 180*rd c P 1 y*rd c P 2 y)*u^2 := by
  have a : dv (JJ (FF c P 0)) y+dv (JJ (FF c P b1)) y = (192*ss P y^3*rd c P 2 y*rd c P 4 y + 192*ss P y^3*rd c P 3 y^2 + 2592*ss P y^2*rd c P 1 y*rd c P 3 y/25 + 96*ss P y^2*rd c P 1 y*rd c P 4 y + 2592*ss P y^2*rd c P 2 y^2/25 + 1600*ss P y^2*rd c P 2 y*rd c P 3 y - 26244*ss P y*rd c P 0 y*rd c P 2 y/625 - 1944*ss P y*rd c P 0 y*rd c P 3 y/25 - 3888*ss P y*rd c P 0 y*rd c P 4 y*yc P 0 y^2/25 - 26244*ss P y*rd c P 1 y^2/625 + 21384*ss P y*rd c P 1 y*rd c P 2 y/25 + 5184*ss P y*rd c P 1 y*rd c P 3 y*yc P 0 y^2/25 + 480*ss P y*rd c P 1 y*rd c P 3 y + 9072*ss P y*rd c P 2 y^2*yc P 0 y^2/25 + 1280*ss P y*rd c P 2 y^2 + 13122*rd c P 0 y*rd c P 1 y/625 + 104976*rd c P 0 y*rd c P 2 y*yc P 0 y^2/625 - 972*rd c P 0 y*rd c P 2 y/5 - 13608*rd c P 0 y*rd c P 3 y*yc P 0 y^2/25 + 104976*rd c P 1 y^2*yc P 0 y^2/625 + 2268*rd c P 1 y^2/5 + 13608*rd c P 1 y*rd c P 2 y*yc P 0 y^2/25 + 360*rd c P 1 y*rd c P 2 y) := by
    simp only [dv,← sum_add_distrib,← pd_add (sm_diff (sJJ (sFF hc P _) _) _) (sm_diff (sJJ (sFF hc P _) _) _)]
    --> ⊢ ∑ x, pd (unit x) (fun y => JJ (FF c P 0) x y + JJ (FF c P b1) x y) y = …
    simp only [Fin.sum_univ_three,fj0 hc,fj1 hc,fj2 hc]; pds [pyc,pss,prd hc]; fin3
  have b : (∑ k, gr (dv (gr (FF c P 0))) k y^2)+∑ k, gr (dv (gr (FF c P b1))) k y^2 = (64*ss P y^3*rd c P 3 y^2 - 2592*ss P y^2*rd c P 1 y*rd c P 3 y/25 + 1296*ss P y^2*rd c P 2 y^2/25 + 320*ss P y^2*rd c P 2 y*rd c P 3 y - 52488*ss P y*rd c P 0 y*rd c P 2 y/625 + 26244*ss P y*rd c P 1 y^2/625 - 5184*ss P y*rd c P 1 y*rd c P 3 y*yc P 0 y^2/25 + 10368*ss P y*rd c P 2 y^2*yc P 0 y^2/25 + 400*ss P y*rd c P 2 y^2 + 531441*rd c P 0 y^2/15625 - 26244*rd c P 0 y*rd c P 1 y/125 - 104976*rd c P 0 y*rd c P 2 y*yc P 0 y^2/625 + 209952*rd c P 1 y^2*yc P 0 y^2/625 + 324*rd c P 1 y^2) := by
    simp only [fd0 hc,fd1 hc,fd2 hc,Fin.sum_univ_three]; trig y
  unfold k2 SS; /-> ⊢ 3 * ∑ k, (∑ l, gr (gr (FF c P 0) l) k y * p l) ^ 2 + ((∑ k, gr (dv (gr (FF c P 0))) k y ^ 2) / 4 - dv (JJ (FF c P 0)) y / 2) * u ^ 2 + (3 * ∑ k, (∑ l, gr (gr (FF c P b1) l) k y * p l) ^ 2 + ((∑ k, gr (dv (gr (FF c P b1))) k y ^ 2) / 4 - dv (JJ (FF c P b1)) y / 2) * u ^ 2) = 3 * (∑ k, (∑ l, gr (gr (FF c P 0) l) k y * p l) ^ 2 + ∑ k, (∑ l, gr (gr (FF c P b1) l) k y * p l) ^ 2) + … -/ linear_combination u^2*(b/4-a/2)
theorem mm_eq (hc : Sm c) : n2 (gr (FF c P 0) · y)+n2 (gr (FF c P b1) · y) = pmm c P y := by
  simp only [n2,fa0 hc,fa1 hc,fa2 hc,pmm]; /-> ⊢ (2 * cs 0 y * rd c P 1 y * yc P 0 y - 9 * sn 0 y * rd c P 0 y / 5) ^ 2 + (2 * cs 0 y * rd c P 1 y * yc P 1 y) ^ 2 + (2 * cs 0 y * rd c P 1 y * yc P 2 y) ^ 2 + ((2 * cs b1 y * rd c P 1 y * yc P 0 y - 9 * sn b1 y * rd c P 0 y / 5) ^ 2 + (2 * cs b1 y * rd c P 1 y * yc P 1 y) ^ 2 + (2 * cs b1 y * rd c P 1 y * yc P 2 y) ^ 2) = 4 * ss P y * rd c P 1 y ^ 2 + 81 * rd c P 0 y ^ 2 / 25 -/ trig y
theorem dy_eq (hc : Sm c) (Q) : dy Q y (gr (FF c P 0) · y)^2+dy Q y (gr (FF c P b1) · y)^2 = pkd c P y*dy Q y (yc P · y)^2+3.24*rd c P 0 y^2*yc Q 0 y^2 := by
  simp only [dy,fa0 hc,fa1 hc,fa2 hc,pkd]; trig y
theorem ga_eq (hc : Sm c) : (∑ k, gr (FF c P 0) k y*pd (unit k) (cs 0) y)+∑ k, gr (FF c P b1) k y*pd (unit k) (cs b1) y = 3.24*rd c P 0 y := by
  simp only [Fin.sum_univ_three,fa0 hc,fa1 hc,fa2 hc,pcs]; trig y

def pkk (c : ℝ → ℝ) (P y : Space) := pkd c P y+max 0 (pka c P y)+max 0 (pkb c P y)+max 0 (pkc c P y)
theorem SS_le (hc : Sm c) (p) : SS (FF c P 0) y p+SS (FF c P b1) y p ≤ pkk c P y*n2 p := by
  have H (a u v : ℝ) (p : 0 ≤ u) (q : u ≤ v) : a*u ≤ max 0 a*v := mul_le_mul (le_max_right _ _) q p (le_max_left _ _)
  have B := H (pkb c P y) _ (n2 p) (sq_nonneg (p 0)) (by unfold n2; /-> ⊢ p 0 ^ 2 ≤ p 0 ^ 2 + p 1 ^ 2 + p 2 ^ 2 -/ linarith [sq_nonneg (p 1),sq_nonneg (p 2)])
  --> B : pkb c P y * p 0 ^ 2 ≤ max 0 (pkb c P y) * n2 p
  have d := dy_le P y p
  --> d : dy P y p ^ 2 ≤ n2 p * ss P y
  rw [SS_eq hc,pkk]
  --> ⊢ pkd c P y * n2 p + (16 * ss P y * rd c P 2 y ^ 2 + 324 * rd c P 1 y ^ 2 / 25 + 16 * rd c P 1 y * rd c P 2 y) * dy P y p ^ 2 + 2 * (-324 * rd c P 0 y * rd c P 2 y / 25 + 324 * rd c P 1 y ^ 2 / 25) * yc P 0 y * dy P y p * p 0 + (324 * ss P y * rd c P 1 y ^ 2 / 25 + 6561 * rd c P 0 y ^ 2 / 625 - 324 * rd c P 0 y * rd c P 1 y / 25) * p 0 ^ 2 ≤ (pkd c P y + max 0 (pka c P y) + max 0 (pkb c P y) + max 0 (pkc c P y)) * n2 p
  rcases (ss0 P y).eq_or_lt with h|h
  --> h : 0 = ss P y
  · rw [← h,mul_zero,sq_nonpos_iff] at d
    --> d : dy P y p = 0
    simp only [pka,pkb,pkc,← h,d] at B ⊢; norm_num at B ⊢; /-> B : (6561 * rd c P 0 y ^ 2 / 625 - 324 * rd c P 0 y * rd c P 1 y / 25) * p 0 ^ 2 ≤ max 0 (6561 * rd c P 0 y ^ 2 / 625 - 324 * rd c P 0 y * rd c P 1 y / 25) * n2 p  ⊢ pkd c P y * n2 p + (6561 * rd c P 0 y ^ 2 / 625 - 324 * rd c P 0 y * rd c P 1 y / 25) * p 0 ^ 2 ≤ (pkd c P y + max 0 (6561 * rd c P 0 y ^ 2 / 625 - 324 * rd c P 0 y * rd c P 1 y / 25)) * n2 p -/ linarith
  --> h : 0 < ss P y
  have A := H (pka c P y) _ _ (sq_nonneg _) d
  --> A : pka c P y * dy P y p ^ 2 ≤ max 0 (pka c P y) * (n2 p * ss P y)
  have C := H (pkc c P y) (dy P y p^2+ss P y*p 0^2-2*yc P 0 y*dy P y p*p 0) (n2 p*ss P y)
    (by nlinarith [sq_nonneg (dy P y p-yc P 0 y*p 0),xle P y,sq_nonneg (p 0)])
    (by unfold dy n2 ss; /-> ⊢ (p 0 * yc P 0 y + p 1 * yc P 1 y + p 2 * yc P 2 y) ^ 2 + (yc P 0 y ^ 2 + yc P 1 y ^ 2 + yc P 2 y ^ 2) * p 0 ^ 2 - 2 * yc P 0 y * (p 0 * yc P 0 y + p 1 * yc P 1 y + p 2 * yc P 2 y) * p 0 ≤ (p 0 ^ 2 + p 1 ^ 2 + p 2 ^ 2) * (yc P 0 y ^ 2 + yc P 1 y ^ 2 + yc P 2 y ^ 2) -/ linarith [sq_nonneg (p 1*yc P 2 y-p 2*yc P 1 y),sq_nonneg (p 0*yc P 0 y),sq_nonneg (p 1*yc P 0 y),sq_nonneg (p 2*yc P 0 y)])
  --> C : pkc c P y * (dy P y p ^ 2 + ss P y * p 0 ^ 2 - 2 * yc P 0 y * dy P y p * p 0) ≤ max 0 (pkc c P y) * (n2 p * ss P y)
  apply le_of_mul_le_mul_left _ h
  --> ⊢ ss P y * (… + …) ≤ ss P y * (… * n2 p)
  have B := mul_le_mul_of_nonneg_left B h.le
  --> B : ss P y * (pkb c P y * p 0 ^ 2) ≤ ss P y * (max 0 (pkb c P y) * n2 p)
  simp only [pka,pkb,pkc] at A B C ⊢; linarith
theorem k2_le (hc : Sm c) (p u) : k2 (FF c P 0) y p u+k2 (FF c P b1) y p u+56.25*pmm c P y*u^2 ≤ 3*pkk c P y*n2 p+max (pu0 c P y) (pu1 c P y)*u^2 := by
  obtain ⟨m,a,b,h⟩ := xm P y
  --> m : ℝ;  a : 0 ≤ m;  b : m ≤ 1;  h : yc P 0 y ^ 2 = m * ss P y
  have : (1-m)*pu0 c P y+m*pu1 c P y ≤ max (pu0 c P y) (pu1 c P y) := by nlinarith [le_max_left (pu0 c P y) (pu1 c P y),le_max_right (pu0 c P y) (pu1 c P y)]
  grw [← this,k2_eq hc,SS_le hc,h]; unfold pu0 pu1 pmm; linarith

end QM
end
end

-- Module D
section
noncomputable section
namespace QM
open Filter Topology Finset
set_option maxHeartbeats 2000000

def Nice (f : F1) := ∃ g a b, Test g ∧ f = fun y => g y+a*cs 0 y+b*sn 0 y
variable {F A : F1} {ξ : Vf} {Φ : ℕ → Fn} {f : Fn}
theorem Nice.sm (h : Nice F) : Sm F := by obtain ⟨g,a,b,t,rfl⟩ := h; have := t.1; /-> g : Space → ℝ;  a b : ℝ;  t : Test g;  this : ContDiff ℝ (↑⊤) g  ⊢ ContDiff ℝ ↑⊤ fun y => g y + a * cs 0 y + b * sn 0 y -/ fun_prop
theorem Nice.gr (h : Nice F) (k) : Nice (gr F k) := by
  obtain ⟨g,a,b,t,rfl⟩ := h
  --> g : Space → ℝ;  a b : ℝ;  t : Test g  ⊢ Nice (QM.gr (fun y => g y + a * cs 0 y + b * sn 0 y) k)
  exact ⟨_,1.8*dl 0 k*b,-1.8*dl 0 k*a,t.pd (unit k),by ext; rw [gr_eq]; pds [pcs,psn]; /-> x✝ : Space  ⊢ pd (unit k) g x✝ + (0 * cs 0 x✝ + a * (-1.8 * dl 0 k * sn 0 x✝)) + (0 * sn 0 x✝ + b * (1.8 * dl 0 k * cs 0 x✝)) = pd (unit k) g x✝ + 1.8 * dl 0 k * b * cs 0 x✝ + -1.8 * dl 0 k * a * sn 0 x✝ -/ ring⟩
theorem Nice.add (h : Nice F) (k : Nice A) : Nice fun y => F y+A y := by
  obtain ⟨g,a,b,t,rfl⟩ := h; obtain ⟨g',a',b',t',rfl⟩ := k
  --> g : Space → ℝ;  a b : ℝ;  t : Test g;  g' : Space → ℝ;  a' b' : ℝ;  t' : Test g'
  --> ⊢ Nice fun y => (fun y => g y + a * cs 0 y + b * sn 0 y) y + (fun y => g' y + a' * cs 0 y + b' * sn 0 y) y
  exact ⟨_,a+a',b+b',t.add t',by ext; /-> x✝ : Space  ⊢ … x✝ + … x✝ = g x✝ + g' x✝ + (a + a') * cs 0 x✝ + (b + b') * sn 0 x✝ -/ ring⟩
theorem Nice.dv (h : ∀ k, Nice (ξ k)) : Nice (dv ξ) := by
  unfold QM.dv; simp only [Fin.sum_univ_three]; /-> ⊢ Nice fun y => pd (unit 0) (ξ 0) y + pd (unit 1) (ξ 1) y + pd (unit 2) (ξ 2) y -/ exact (((h 0).gr 0).add ((h 1).gr 1)).add ((h 2).gr 2)
theorem Nice.bd (h : Nice F) (i : Fin 18) : Bd fun x : Config 18 => F (x i) := by
  refine ⟨h.sm.continuous.measurable.comp (measurable_pi_apply i),?_⟩
  --> ⊢ ∃ C, ∀ (x : Config 18), |(fun x => F (x i)) x| ≤ C
  obtain ⟨g,a,b,t,rfl⟩ := h; obtain ⟨C,k⟩ := t.2.exists_bound_of_continuous t.continuous
  --> g : Space → ℝ;  a b : ℝ;  t : Test g;  C : ℝ;  k : ∀ (x : Space), ‖g x‖ ≤ C
  --> ⊢ ∃ C, ∀ (x : Config 18), |(fun x => (fun y => g y + a * cs 0 y + b * sn 0 y) (x i)) x| ≤ C
  refine ⟨C+|a| *1+|b| *1,fun x => (abs_add_three _ _ _).trans ?_⟩
  --> x : Config 18  ⊢ |g (x i)| + |a * cs 0 (x i)| + |b * sn 0 (x i)| ≤ C + |a| * 1 + |b| * 1
  simp only [abs_mul]; gcongr; /-> ⊢ |g (x i)| ≤ C -/ exacts [k _,Real.abs_cos_le_one _,Real.abs_sin_le_one _]
theorem nice_cs (b) : Nice (cs b) := ⟨_,Real.cos b,-Real.sin b,.zero,by ext; simp [cs,sn,Real.cos_add]; /-> x✝ : Space  ⊢ Real.cos (1.8 * x✝.ofLp 0) * Real.cos b - Real.sin (1.8 * x✝.ofLp 0) * Real.sin b = Real.cos b * Real.cos (1.8 * x✝.ofLp 0) + -(Real.sin b * Real.sin (1.8 * x✝.ofLp 0)) -/ ring⟩
theorem OO.sf {r} (o : OO r Φ) (h : Nice F) : OO r fun n x => SF F x*Φ n x := (OO.sum univ fun i _ => o.mul (h.bd i)).eq fun _ _ => sum_mul ..
def H1 (Φ : ℕ → Fn) := O1 Φ ∧ ∀ i k, O1 fun n => pd (unitOf i k) (Φ n)
theorem oBB {ξ : ℕ → Vf} (a : ∀ i k, O1 fun n x => ξ n k (x i)*pd (unitOf i k) (Φ n) x) (b : ∀ i, O1 fun n x => dv (ξ n) (x i)*Φ n x) : O1 fun n => BB (ξ n) (Φ n) :=
  ((OO.sum univ fun i _ => OO.sum univ fun k _ => a i k).add ((OO.sum univ fun i _ => b i).cm (1/2))).eq fun n x => by simp only [BB,bb,SF,← sum_mul]; /-> ⊢ ∑ i, ∑ k, ξ n k (x i) * pd (unitOf i k) (Φ n) x + (∑ i, dv (ξ n) (x i)) / 2 * Φ n x = ∑ i, ∑ k, ξ n k (x i) * pd (unitOf i k) (Φ n) x + 1 / 2 * ((∑ i, dv (ξ n) (x i)) * Φ n x) -/ ring
theorem H1.bb (o : H1 Φ) (h : Nice F) : O1 fun n => BB (gr F) (Φ n) := oBB (fun i k => (o.2 i k).mul ((h.gr k).bd i)) fun i => o.1.mul ((Nice.dv h.gr).bd i)
theorem H1.ze (o : H1 Φ) (h : Nice F) : O1 fun n => BB (ze (gr F)) (Φ n) := by
  have s := h.sm
  --> s : ContDiff ℝ (↑⊤) F
  refine oBB (fun i k => (OO.sum univ fun l _ => ((o.2 i k).mul (((h.gr k).gr l).bd i)).mul ((h.gr l).bd i)).eq fun _ _ => by simp only [QM.ze,sum_mul,mul_assoc,gr_eq]) fun i => ?_
  --> i : Fin 18  ⊢ O1 fun n x => dv (QM.ze (gr F)) (x i) * Φ n x
  refine (OO.sum univ fun k _ => OO.sum univ fun l _ => ((o.1.mul (((h.gr k).gr l).bd i)).mul (((h.gr l).gr k).bd i)).add ((o.1.mul ((((h.gr k).gr l).gr k).bd i)).mul ((h.gr l).bd i))).eq fun n x => ?_
  --> n : ℕ;  x : Config 18
  --> ⊢ dv (QM.ze (gr F)) (x i) * Φ n x = ∑ a, ∑ a_1, (gr (gr F a_1) a (x i) * (gr (gr F a) a_1 (x i) * Φ n x) + gr F a_1 (x i) * (gr (gr (gr F a) a_1) a (x i) * Φ n x))
  unfold dv QM.ze; /-> ⊢ (∑ k, pd (unit k) (fun y => ∑ l, gr F l y * pd (unit l) (gr F k) y) (x i)) * Φ n x = … -/ pds [gr_eq,sum_mul,add_mul,mul_assoc]
theorem hess_le (t : Test f) (i k j l) : ∫ x, pd (unitOf j l) (pd (unitOf i k) f) x^2 ≤ 4*∫ x, KT f x^2 := by
  have e (v w) : ∫ x, pd v (pd v f) x*pd w (pd w f) x = ∫ x, pd v (pd w f) x^2 := by
    rw [by_parts ((t.pd v).pd v).tempered (t.pd w).trial]
    --> ⊢ -∫ (x : Config 18), pd w (pd v (pd v f)) x * pd w f x = ∫ (x : Config 18), pd v (pd w f) x ^ 2
    simp only [sq]; rw [by_parts ((t.pd w).pd v).tempered (t.pd w).trial]
    --> ⊢ -∫ (x : Config 18), pd w (pd v (pd v f)) x * pd w f x = -∫ (x : Config 18), pd v (pd v (pd w f)) x * pd w f x
    simp only [pd_comm (v := w) (t.pd v).1,funext fun x => pd_comm (x := x) (v := w) t.1 v]
  have : 4*∫ x, KT f x^2 = ∑ a : (Fin 18×Fin 3)×(Fin 18×Fin 3), ∫ x, pd (unitOf a.1.1 a.1.2) (pd (unitOf a.2.1 a.2.2) f) x^2 := by
    simp only [← e]; rw [← integral_finsetSum _ fun _ _ => by fun_prop,← integral_const_mul]
    --> ⊢ ∫ (a : Config 18), 4 * KT f a ^ 2 = ∫ (a : Config 18), ∑ i, pd (unitOf i.1.1 i.1.2) (pd (unitOf i.1.1 i.1.2) f) a * pd (unitOf i.2.1 i.2.2) (pd (unitOf i.2.1 i.2.2) f) a
    refine icongr fun x => ?_
    --> x : Config 18
    --> ⊢ 4 * KT f x ^ 2 = ∑ i, pd (unitOf i.1.1 i.1.2) (pd (unitOf i.1.1 i.1.2) f) x * pd (unitOf i.2.1 i.2.2) (pd (unitOf i.2.1 i.2.2) f) x
    rw [Fintype.sum_prod_type]; simp only [← mul_sum,← sum_mul]; simp only [Fintype.sum_prod_type,KT]; /-> ⊢ 4 * (-(1 / 2) * ∑ i, ∑ k, pd (unitOf i k) (pd (unitOf i k) f) x) ^ 2 = (∑ x_1, ∑ x_2, pd (unitOf x_1 x_2) (pd (unitOf x_1 x_2) f) x) * ∑ x_1, ∑ x_2, pd (unitOf x_1 x_2) (pd (unitOf x_1 x_2) f) x -/ ring
  rw [this]; /-> ⊢ … ≤ ∑ a, ∫ (x : Config 18), pd (unitOf a.1.1 a.1.2) (pd (unitOf a.2.1 a.2.2) f) x ^ 2 -/ exact single_le_sum (f := fun a : (Fin 18×Fin 3)×(Fin 18×Fin 3) => ∫ x, pd (unitOf a.1.1 a.1.2) (pd (unitOf a.2.1 a.2.2) f) x^2) (fun _ _ => sq0 _) (mem_univ ((j,l),(i,k)))
theorem regu (t : ∀ n, Test (Φ n)) (o : O1 Φ) (oh : O1 fun n => HH (Φ n)) : (∃ C ≥ 0, ∀ n, DD (Φ n) ≤ C*1) ∧ H1 Φ ∧ ∀ i k, H1 fun n => pd (unitOf i k) (Φ n) := by
  obtain ⟨C,C0,hC⟩ := V_le; obtain ⟨A,A0,hA⟩ := o.b; obtain ⟨B,B0,hB⟩ := oh.b
  --> C : ℝ;  C0 : C ≥ 0
  --> hC : ∀ (f : Config 18 → ℝ), Test f → ∫ (x : Config 18), (VV x * f x) ^ 2 ≤ C * (DD f + ∫ (x : Config 18), f x ^ 2)
  --> A : ℝ;  A0 : A ≥ 0;  hA : ∀ (n : ℕ), ∫ (x : Config 18), Φ n x ^ 2 ≤ A * 1;  B : ℝ;  B0 : B ≥ 0
  --> hB : ∀ (n : ℕ), ∫ (x : Config 18), HH (Φ n) x ^ 2 ≤ B * 1
  have K (n) : DD (Φ n) ≤ 2*(B+A+(4*C+4)*A+A)*1 := by
    have t := t n
    --> t : Test (Φ n)
    have : ∫ x, (2*C+2)*(2*(Φ n x*KT (Φ n) x)) ≤ ∫ x, ((2*C+2)*(HH (Φ n) x^2+Φ n x^2)+(2*C+2)^2*Φ n x^2+(VV x*Φ n x)^2) := imono fun x => by
      --> x : Config 18
      --> ⊢ (2 * C + 2) * (2 * (Φ n x * KT (Φ n) x)) ≤ (2 * C + 2) * (HH (Φ n) x ^ 2 + Φ n x ^ 2) + (2 * C + 2) ^ 2 * Φ n x ^ 2 + (VV x * Φ n x) ^ 2
      have := mul_nonneg (show 0 ≤ 2*C+2 by positivity) (sq_nonneg (HH (Φ n) x-Φ n x))
      --> this : 0 ≤ (2 * C + 2) * (HH (Φ n) x - Φ n x) ^ 2
      unfold HH at *; /-> oh : O1 fun n x => KT (Φ n) x + VV x * Φ n x;  hB : ∀ (n : ℕ), ∫ (x : Config 18), (KT (Φ n) x + VV x * Φ n x) ^ 2 ≤ B * 1;  this : 0 ≤ (2 * C + 2) * (KT (Φ n) x + VV x * Φ n x - Φ n x) ^ 2  ⊢ … ≤ (2 * C + 2) * ((KT (Φ n) x + VV x * Φ n x) ^ 2 + Φ n x ^ 2) + (2 * C + 2) ^ 2 * Φ n x ^ 2 + (VV x * Φ n x) ^ 2 -/ linarith [sq_nonneg ((2*C+2)*Φ n x+VV x*Φ n x)]
    isplit at this; grw [KT_self t,hC _ t,hA,hB] at this
    --> this : (2 * C + 2) * (2 * (DD (Φ n) / 2)) ≤ (2 * C + 2) * (B * 1 + A * 1) + (2 * C + 2) ^ 2 * (A * 1) + C * (DD (Φ n) + A * 1)
    apply le_of_mul_le_mul_left _ (show 0 < C+2 by positivity)
    --> ⊢ (C + 2) * DD (Φ n) ≤ (C + 2) * (2 * (B + A + (4 * C + 4) * A + A) * 1)
    linarith [mul_nonneg C0 A0,mul_nonneg (sq_nonneg C) A0]
  have a (i k) : O1 fun n => pd (unitOf i k) (Φ n) := ⟨fun n => ((t n).pd _).decays₂,_,by positivity,fun n => le_trans (by
    --> i : Fin 18;  k : Fin 3;  n : ℕ  ⊢ ∫ (x : Config 18), pd (unitOf i k) (Φ n) x ^ 2 ≤ DD (Φ n)
    rw [DD,← Fintype.sum_prod_type']; exact single_le_sum (f := fun a : Fin 18×Fin 3 => ∫ x, pd (unitOf a.1 a.2) (Φ n) x^2) (fun _ _ => sq0 _) (mem_univ (i,k))) (K n)⟩
  have b : O1 fun n => KT (Φ n) := (oh.sub ((O_V t).tr (2*(B+A+(4*C+4)*A+A)+A) (by positivity) fun n => by linarith [K n,hA n])).eq fun _ _ => by simp [HH]
  obtain ⟨D,D0,hD⟩ := b.b
  --> D : ℝ;  D0 : D ≥ 0;  hD : ∀ (n : ℕ), ∫ (x : Config 18), KT (Φ n) x ^ 2 ≤ D * 1
  exact ⟨⟨_,by positivity,K⟩,⟨o,a⟩,fun i k => ⟨a i k,fun j l => ⟨fun n => (((t n).pd _).pd _).decays₂,4*D,by positivity,fun n => by linarith [hess_le (t n) i k j l,hD n]⟩⟩⟩
structure Good (Φ : ℕ → Fn) : Prop where
  tp : ∀ n, TP (Φ n)
  o : O1 Φ
  h : OO rr fun n => HH (Φ n)
theorem Good.t (g : Good Φ) (n) : Test (Φ n) := (g.tp n).1
theorem Good.b (g : Good Φ) (h : Nice F) : H1 fun n => BB (gr F) (Φ n) := by
  obtain ⟨-,a,b⟩ := regu g.t g.o g.h.o1
  --> a : H1 Φ;  b : ∀ (i : Fin 18) (k : Fin 3), H1 fun n => pd (unitOf i k) (Φ n)
  exact ⟨a.bb h,fun i k => ((((b i k).bb h).add (OO.sum univ fun l _ => (a.2 i l).mul (((h.gr l).gr k).bd i))).add ((g.o.mul (((Nice.dv h.gr).gr k).bd i)).cm (1/2))).eq fun n x => by rw [pBB (sgr h.sm) (g.t n)]; simp only [gr_eq]; /-> i : Fin 18;  k : Fin 3;  n : ℕ;  x : Config 18  ⊢ BB (gr F) (pd (unitOf i k) (Φ n)) x + ∑ l, pd (unit k) (pd (unit l) F) (x i) * pd (unitOf i l) (Φ n) x + pd (unit k) (dv (gr F)) (x i) / 2 * Φ n x = BB (gr F) (pd (unitOf i k) (Φ n)) x + ∑ l, pd (unit k) (pd (unit l) F) (x i) * pd (unitOf i l) (Φ n) x + 1 / 2 * (pd (unit k) (dv (gr F)) (x i) * Φ n x) -/ ring⟩
theorem Good.e (g : Good Φ) (e : ℕ → Ep) (P) : O1 fun n => BB (et cu (e n) P) (Φ n) := by
  obtain ⟨⟨C,C0,c⟩,a,-⟩ := regu g.t g.o g.h.o1
  --> C : ℝ;  C0 : C ≥ 0;  c : ∀ (n : ℕ), DD (Φ n) ≤ C * 1;  a : H1 Φ
  refine oBB (fun i k => (a.2 i k).dom (fun n => (((g.t n).pd _).smooth_mul ((set' scu _ _ _).comp (by fun_prop))).decays₂) 1 fun n => .of_forall fun x => by grw [abs_mul,et_abs]) fun i => ?_
  --> i : Fin 18  ⊢ O1 fun n x => dv (et cu (e n) P) (x i) * Φ n x
  refine ((O_nuc g.t i P).tr C C0 c).dom (fun n => ((g.t n).smooth_mul ((sdv (set' scu _ _)).comp (by fun_prop))).decays₂) 30 fun n => (ae_particle (volume.ae_ne P) i).mono fun x k => ?_
  --> n : ℕ;  x : Config 18;  k : x i ≠ P
  --> ⊢ |dv (et cu (e n) P) (x i) * Φ n x| ≤ 30 * |1 / ‖x i - P‖ * Φ n x|
  grw [abs_mul,et_dv (norm_sub_pos_iff.2 k)]; /-> ⊢ 30 * (1 / ‖x i - P‖) * |Φ n x| ≤ 30 * |1 / ‖x i - P‖ * Φ n x| -/ simp [mul_assoc]
theorem ae_ok : ∀ᵐ x : Config 18, (∀ i j, i ≠ j → x i ≠ x j) ∧ (∀ i, 0 < ‖x i-P0‖) ∧ ∀ i p, 0 < ‖x i-PP p‖ := by
  simp only [norm_sub_pos_iff]
  --> ⊢ ∀ᵐ (x : Config 18), … ∧ (∀ (i : Fin 18), x i ≠ P0) ∧ ∀ (i : Fin 18) (p : Fin 8), x i ≠ PP p
  exact ae_distinct.and ((ae_all_iff.2 (ae_particle (volume.ae_ne _))).and (ae_all_iff.2 fun i => ae_all_iff.2 fun p => ae_particle (volume.ae_ne _) i))
def Ve (e : Ep) : Fn := fun x => pot (vv e) x-EE
@[fun_prop] theorem sVe (e) : Sm (Ve e) := (spot (svv e)).sub contDiff_const
theorem dVe (t : Test f) (e) : Decays₂ fun x => VV x*f x-Ve e x*f x := .sub (by fun_prop) (t.smooth_mul (sVe e)).decays₂
theorem Ve_lim (t : Test f) : Tendsto (fun n => ∫ x, (VV x*f x-Ve ⟨rr n,rr0 n⟩ x*f x)^2) atTop (𝓝 0) := by
  let W : Fn := fun x => ∑ i, ((∑ j ∈ Iio i, 1/‖x i-x j‖)+11*(1/‖x i-P0‖)+∑ p, 1/‖x i-PP p‖)
  have w : Weight₂ W := by fun_prop
  have := tendsto_integral_of_dominated_convergence (μ := volume) (F := fun n x => (VV x*f x-Ve ⟨rr n,rr0 n⟩ x*f x)^2) (f := fun _ => 0) (fun x => ((|VV x|+(W x+|EE|))*f x)^2) (fun n => (dVe t _).sq.aestronglyMeasurable) (((wVV.abs.add (w.add (.const _))).mul_rapid t.rapid).sq.integrable) (fun n => ae_ok.mono fun x ⟨a,b,c⟩ => ?_) (ae_ok.mono fun x ⟨a,b,c⟩ => ?_)
  --> this : Tendsto (fun n => ∫ (a : Config 18), (VV a * f a - Ve ⟨rr n, ⋯⟩ a * f a) ^ 2) atTop (𝓝 (∫ (a : Config 18), 0))
  · simpa using this
  --> n : ℕ;  x : Config 18
  --> x✝ : (∀ (i j : Fin 18), i ≠ j → x i ≠ x j) ∧ (∀ (i : Fin 18), 0 < ‖x i - P0‖) ∧ ∀ (i : Fin 18) (p : Fin 8), 0 < ‖x i - PP p‖
  --> a : ∀ (i j : Fin 18), i ≠ j → x i ≠ x j;  b : ∀ (i : Fin 18), 0 < ‖x i - P0‖
  --> c : ∀ (i : Fin 18) (p : Fin 8), 0 < ‖x i - PP p‖
  --> ⊢ ‖(VV x * f x - Ve ⟨rr n, ⋯⟩ x * f x) ^ 2‖ ≤ ((|VV x| + (W x + |EE|)) * f x) ^ 2
  · have : |pot (vv ⟨rr n,rr0 n⟩) x| ≤ W x := by
      simp only [pot,tot,W]; refine le_trans (abs_sum_le_sum_abs (G := ℝ) _ _) (sum_le_sum fun i _ => ?_)
      --> i : Fin 18;  x✝ : i ∈ univ
      --> ⊢ |∑ x_1 < i, vv ⟨rr n, ⋯⟩ (x i - x x_1) - 11 * vv ⟨rr n, ⋯⟩ (x i - P0) - ∑ x_1, vv ⟨rr n, ⋯⟩ (x i - PP x_1)| ≤ ∑ j < i, 1 / ‖x i - x j‖ + 11 * (1 / ‖x i - P0‖) + ∑ p, 1 / ‖x i - PP p‖
      have V {y P} (h) := (Vb ⟨rr n,rr0 n⟩ P y h).2.2.2.2.2
      --> V : ∀ {y P : Space}, 0 < ‖y - P‖ → |vv ⟨rr n, ⋯⟩ (y - P)| ≤ 1 / ‖y - P‖
      grw [abs_sub,abs_sub,abs_sum_le_sum_abs,abs_sum_le_sum_abs,abs_mul,Nat.abs_ofNat]; gcongr with j k
      --> j : Fin 18;  k : j ∈ Iio i  ⊢ |vv ⟨rr n, ⋯⟩ (x i - x j)| ≤ 1 / ‖x i - x j‖
      exacts [V (norm_sub_pos_iff.2 (a i j (mem_Iio.1 k).ne')),V (b i),V (c _ _)]
    rw [← sub_mul,norm_pow,norm_mul,mul_pow,mul_pow]; simp only [Real.norm_eq_abs,sq_abs (f x)]; gcongr
    --> ⊢ |VV x - Ve ⟨rr n, ⋯⟩ x| ≤ |VV x| + (W x + |EE|)
    grw [abs_sub,Ve,abs_sub,this]
  --> x : Config 18
  --> x✝ : (∀ (i j : Fin 18), i ≠ j → x i ≠ x j) ∧ (∀ (i : Fin 18), 0 < ‖x i - P0‖) ∧ ∀ (i : Fin 18) (p : Fin 8), 0 < ‖x i - PP p‖
  --> a : ∀ (i j : Fin 18), i ≠ j → x i ≠ x j;  b : ∀ (i : Fin 18), 0 < ‖x i - P0‖
  --> c : ∀ (i : Fin 18) (p : Fin 8), 0 < ‖x i - PP p‖
  --> ⊢ Tendsto (fun n => (VV x * f x - Ve ⟨rr n, ⋯⟩ x * f x) ^ 2) atTop (𝓝 0)
  · have : Tendsto (fun n => Ve ⟨rr n,rr0 n⟩ x) atTop (𝓝 (VV x)) := by
      rw [VV_eq]; unfold Ve pot tot
      --> ⊢ Tendsto (fun n => ∑ i, (∑ j < i, (fun i j => vv ⟨rr n, ⋯⟩ (x i - x j)) i j - 11 * (fun i R => vv ⟨rr n, ⋯⟩ (x i - R)) i P0 - ∑ p, (fun i R => vv ⟨rr n, ⋯⟩ (x i - R)) i (PP p)) - EE) atTop (𝓝 (∑ i, (∑ j < i, (fun i j => (fun y => 1 / ‖y‖) (x i - x j)) i j - 11 * (fun i R => (fun y => 1 / ‖y‖) (x i - R)) i P0 - ∑ p, (fun i R => (fun y => 1 / ‖y‖) (x i - R)) i (PP p)) - EE))
      exact (tendsto_finset_sum _ fun i _ => ((tendsto_finset_sum _ fun j k => vv_lim (sub_ne_zero.2 (a i j (mem_Iio.1 k).ne'))).sub ((vv_lim (norm_pos_iff.1 (b i))).const_mul 11)).sub (tendsto_finset_sum _ fun p _ => vv_lim (norm_pos_iff.1 (c i p)))).sub_const _
    simpa using ((this.mul_const (f x)).const_sub (VV x*f x)).pow 2
def Near (e : ℕ → Ep) (Φ : ℕ → Fn) := OO rr fun n x => VV x*Φ n x-Ve (e n) x*Φ n x
theorem pick {A B C : ℕ → Fn} (a : ∀ n, Test (A n)) (b : ∀ n, Test (B n)) (c : ∀ n, Test (C n)) : ∃ e : ℕ → Ep, (∀ n, (e n).1 ≤ 1e-8) ∧ Near e A ∧ Near e B ∧ Near e C := by
  choose m h using fun n => ((rrt.eventually_le_const (u := 1e-8) (by norm_num)).and (((Ve_lim (a n)).eventually_le_const (rr0 n)).and (((Ve_lim (b n)).eventually_le_const (rr0 n)).and ((Ve_lim (c n)).eventually_le_const (rr0 n))))).exists
  --> m : ℕ → ℕ
  --> h : ∀ (n : ℕ), rr (m n) ≤ 1e-8 ∧ ∫ (x : Config 18), (VV x * A n x - Ve ⟨rr (m n), ⋯⟩ x * A n x) ^ 2 ≤ rr n ∧ ∫ (x : Config 18), (VV x * B n x - Ve ⟨rr (m n), ⋯⟩ x * B n x) ^ 2 ≤ rr n ∧ ∫ (x : Config 18), (VV x * C n x - Ve ⟨rr (m n), ⋯⟩ x * C n x) ^ 2 ≤ rr n
  exact ⟨fun n => ⟨rr (m n),rr0 _⟩,fun n => (h n).1,.of (fun n => dVe (a n) _) fun n => (h n).2.1,.of (fun n => dVe (b n) _) fun n => (h n).2.2.1,.of (fun n => dVe (c n) _) fun n => (h n).2.2.2⟩
theorem swapV {g : Fn} (a : Test g) (t : Test f) (e) : ∫ x, g x*(VV x*f x-Ve e x*f x) = (∫ x, g x*HH f x)-(∫ x, g x*KT f x)-∫ x, Ve e x*f x*g x := by
  rw [← integral_sub (by fun_prop) (by fun_prop),← integral_sub (by fun_prop) (a.smooth_mul ((sVe e).mul t.1)).integrable]; /-> ⊢ … = ∫ (a : Config 18), g a * HH f a - g a * KT f a - Ve e a * f a * g a -/ exact icongr fun x => by unfold HH; /-> x : Config 18  ⊢ g x * (VV x * f x - Ve e x * f x) = g x * (KT f x + VV x * f x) - g x * KT f x - Ve e x * f x * g x -/ ring
def M1 (ξ : Vf) (e : Ep) (f : Fn) : Fn := fun x => KK (k1 ξ) f x-bb ξ (Ve e) x*f x^2
def M2 (F : F1) (e : Ep) (f : Fn) : Fn := fun x => KK (k2 F) f x+(bb (gr F) (bb (gr F) (Ve e)) x-bb (ze (gr F)) (Ve e) x)*f x^2
theorem tM1 (s : ∀ k, Sm (ξ k)) (t : Test f) (e) : Test (M1 ξ e f) := (tk1 s t).sub ((t.pow 2).smooth_mul (sbb s (sVe e)))
theorem tM2' (s : Sm F) (t : Test f) (e) : Test fun x => (bb (gr F) (bb (gr F) (Ve e)) x-bb (ze (gr F)) (Ve e) x)*f x^2 := (t.pow 2).smooth_mul ((sbb (sgr s) (sbb (sgr s) (sVe e))).sub (sbb (sze (sgr s)) (sVe e)))
theorem tM2 (s : Sm F) (t : Test f) (e) : Test (M2 F e f) := (tk2 s t).add (tM2' s t e)
theorem lim0 {f g : ℕ → ℝ} {a : ℝ} (h : Tendsto f atTop (𝓝 a)) (e : ∀ n, g n = f n) (z : a = 0 := by simp) : Tendsto g atTop (𝓝 0) := by rwa [funext e,← z]
theorem Good.m1 (g : Good Φ) {e} (N : Near e Φ) (P) : Tendsto (fun n => ∫ x, M1 (et cu (e n) P) (e n) (Φ n) x) atTop (𝓝 0) := lim0 (((g.h.lim (g.e e P)).sub (OO.lim N (g.e e P))).const_mul 2) fun n => by
  --> ⊢ ∫ (x : Config 18), M1 (et cu (e n) P) (e n) (Φ n) x = 2 * ((∫ (x : Config 18), BB (et cu (e n) P) (Φ n) x * HH (Φ n) x) - ∫ (x : Config 18), BB (et cu (e n) P) (Φ n) x * (VV x * Φ n x - Ve (e n) x * Φ n x))
  have s := set' scu (e n) P; have t := g.t n
  --> s : ∀ (k : Fin 3), ContDiff ℝ (↑⊤) (et cu (e n) P k);  t : Test (Φ n)
  unfold M1; rw [swapV (tBB s t) t,integral_sub (tk1 s t).integrable ((t.pow 2).smooth_mul (sbb s (sVe _))).integrable]
  --> ⊢ (∫ (a : Config 18), KK (k1 (et cu (e n) P)) (Φ n) a) - ∫ (a : Config 18), bb (et cu (e n) P) (Ve (e n)) a * Φ n a ^ 2 = 2 * (… - (((∫ (x : Config 18), BB (et cu (e n) P) (Φ n) x * HH (Φ n) x) - ∫ (x : Config 18), BB (et cu (e n) P) (Φ n) x * KT (Φ n) x) - ∫ (x : Config 18), Ve (e n) x * Φ n x * BB (et cu (e n) P) (Φ n) x))
  linarith [kin1 s t,potB s (sVe (e n)) t]
theorem Good.m2 (g : Good Φ) (h : Nice F) {e} (N : Near e Φ) (M : Near e fun n => BB (gr F) (Φ n)) : Tendsto (fun n => (∫ x, M2 F (e n) (Φ n) x)-2*QQ (BB (gr F) (Φ n))) atTop (𝓝 0) := by
  have a := (g.b h).bb h; have b := (regu g.t g.o g.h.o1).2.1.ze h
  --> a : O1 fun n => BB (gr F) (BB (gr F) (Φ n));  b : O1 fun n => BB (ze (gr F)) (Φ n)
  refine lim0 (((((g.h.lim a).sub (OO.lim N a)).add ((g.h.lim b).sub (OO.lim N b))).sub (OO.lim M (g.b h).1)).const_mul 2) fun n => ?_
  --> n : ℕ  ⊢ (long)
  have s := sgr h.sm; have t := g.t n; have u := tBB s t
  --> s : ∀ (k : Fin 3), ContDiff ℝ (↑⊤) (gr F k);  t : Test (Φ n);  u : Test (BB (gr F) (Φ n))  ⊢ (long)
  unfold M2 QQ; rw [swapV u u,swapV (tBB s u) t,swapV (tBB (sze s) t) t,integral_add (tk2 h.sm t).integrable (tM2' h.sm t _).integrable]
  linarith [kin2 h.sm t,pot2 s (sVe (e n)) t]
theorem SF_perm (F) (σ : Equiv.Perm (Fin 18)) (x) : SF F (x ∘ σ) = SF F x := Equiv.sum_comp σ fun i => F (x i)
theorem TP.sf (t : TP f) (s : Sm F) : TP fun x => SF F x*f x := ⟨t.1.smooth_mul (sSF s),fun i j p q x => by simp [SF_perm,t.2 i j p q]⟩
theorem TP.bb (t : TP f) (s : Sm F) : TP (BB (gr F) f) := ⟨tBB (sgr s) t.1,fun i j p q x => by
  --> ⊢ BB (gr F) f (x ∘ ⇑(Equiv.swap i j)) = -BB (gr F) f x
  have := (t.sf s).hh i j p q x
  --> this : HH (fun x => SF F x * f x) (x ∘ ⇑(Equiv.swap i j)) = -HH (fun x => SF F x * f x) x
  rw [HH_SF s t.1,HH_SF s t.1,SF_perm,t.hh i j p q] at this; /-> this : SF F x * -HH f x - BB (gr F) f (x ∘ ⇑(Equiv.swap i j)) = -(SF F x * HH f x - BB (gr F) f x) -/ linarith⟩
def M0 (F A : F1) (f : Fn) : Fn := fun x => bb (gr F) (SF A) x*f x^2
theorem tM0 (s : Sm F) (a : Sm A) (t : Test f) : Test (M0 F A f) := (t.pow 2).smooth_mul (sbb (sgr s) (sSF a))
theorem M0_eq (s : Sm F) (a : Sm A) (t : Test f) : ∫ x, SF A x*f x*BB (gr F) f x = -(∫ x, M0 F A f x)/2 := by unfold M0; /-> ⊢ ∫ (x : Config 18), SF A x * f x * BB (gr F) f x = (-∫ (x : Config 18), bb (gr F) (SF A) x * f x ^ 2) / 2 -/ linarith [potB (sgr s) (sSF a) t]
theorem Good.resp (g : Good Φ) (h : Nice F) (a : Nice A) {Ψ : ℕ → Fn} (tp : ∀ n, TP (Ψ n)) (o : OO rr fun n x => Φ n x-Ψ n x) (t : ℝ) :
    ∃ e : ℕ → ℝ, Tendsto e atTop (𝓝 0) ∧ ∀ n, 2*t*(∫ x, M0 F A (Φ n) x)-t^2*(2*QQ (BB (gr F) (Φ n))+56.25*∫ x, M0 F F (Φ n) x)+e n ≤ system.response 7.5 fun x => SF A x*Ψ n x := by
  obtain ⟨e,l,k⟩ := resp_ge (G' := fun n x => SF A x*Φ n x) (fun n => ((tp n).sf a.sm).1) (fun n => ((g.tp n).bb h.sm).cm (-1)) (fun n => (g.tp n).sf h.sm)
    (((g.o.sub o.o1).sf a).eq fun _ _ => by ring) ((g.b h).1.cm _) (g.o.sf h) (((o.sf a).cm (-1)).eq fun _ _ => by ring) (((g.h.sf h).cm (-1)).eq fun n x => by rw [HH_SF h.sm (g.t n)]; ring) t
  --> e : ℕ → ℝ;  l : Tendsto e atTop (𝓝 0)
  --> k : ∀ (n : ℕ), (4 * t * ∫ (x : Config 18), SF A x * Φ n x * (-1 * BB (gr F) (Φ n) x)) - 2 * t ^ 2 * ((QQ fun x => -1 * BB (gr F) (Φ n) x) + 7.5 ^ 2 * ∫ (x : Config 18), SF F x * Φ n x * (-1 * BB (gr F) (Φ n) x)) + e n ≤ system.response 7.5 fun x => SF A x * Ψ n x
  refine ⟨e,l,fun n => le_trans (le_of_eq ?_) (k n)⟩
  --> n : ℕ
  --> ⊢ … = (4 * t * ∫ (x : Config 18), SF A x * Φ n x * (-1 * BB (gr F) (Φ n) x)) - 2 * t ^ 2 * ((QQ fun x => -1 * BB (gr F) (Φ n) x) + 7.5 ^ 2 * ∫ (x : Config 18), SF F x * Φ n x * (-1 * BB (gr F) (Φ n) x)) + e n
  rw [QQ_cm (tBB (sgr h.sm) (g.t n))]; simp only [mul_left_comm _ (-1:ℝ),integral_const_mul,M0_eq h.sm a.sm (g.t n),M0_eq h.sm h.sm (g.t n)]; /-> ⊢ … = -1 * (4 * t * ((-∫ (x : Config 18), M0 F A (Φ n) x) / 2)) - 2 * t ^ 2 * ((-1) ^ 2 * QQ (BB (gr F) (Φ n)) + -1 * (7.5 ^ 2 * ((-∫ (x : Config 18), M0 F F (Φ n) x) / 2))) + e n -/ ring
theorem good_of {Ψ : ℕ → Fn} (s : ∀ n, system.IsState (Ψ n)) (h : ∀ n, system.energy (Ψ n) ≤ system.groundEnergy+rr n) : ∃ Φ, Good Φ ∧ OO rr (fun n x => Φ n x-Ψ n x) ∧ Tendsto (fun n => ∫ x, Φ n x^2) atTop (𝓝 1) := by
  obtain ⟨Φ,a,b,c⟩ := improve (fun n => stp (s n)) fun n => by linarith [sqq (s n),h n]
  --> Φ : ℕ → Config 18 → ℝ;  a : ∀ (n : ℕ), TP (Φ n);  b : OO rr fun n x => Φ n x - Ψ n x
  --> c : OO rr fun n => HH (Φ n)
  have o : O1 Ψ := .of (fun n => (stp (s n)).1.decays₂) fun n => (s n).2.2.2.le
  have p : O1 Φ := (b.o1.add o).eq fun _ _ => by ring
  refine ⟨Φ,⟨a,p,c⟩,b,tendsto_sub_nhds_zero_iff.1 (lim0 (b.lim (p.add o)) fun n => ?_)⟩
  --> n : ℕ  ⊢ (∫ (x : Config 18), Φ n x ^ 2) - 1 = ∫ (x : Config 18), (Φ n x + Ψ n x) * (Φ n x - Ψ n x)
  have := (a n).1; have := (stp (s n)).1
  --> this✝ : Test (Φ n);  this : Test (Ψ n)
  simp only [← sq_sub_sq]; isplit; /-> ⊢ (∫ (x : Config 18), Φ n x ^ 2) - 1 = (∫ (a : Config 18), Φ n a ^ 2) - ∫ (a : Config 18), Ψ n a ^ 2 -/ rw [(s n).2.2.2]
def AA (f : Fn) := system.response 7.5 (fun x => SF (cs 0) x*f x)+system.response 7.5 fun x => SF (cs b1) x*f x
theorem Good.up (g : Good Φ) (a : Nice A) : Tendsto (fun n => QQ (fun x => SF A x*Φ n x)-(∫ x, M0 A A (Φ n) x)/2) atTop (𝓝 0) := lim0 ((g.h.sf a).lim (g.o.sf a)) fun n => by
  --> ⊢ (QQ fun x => SF A x * Φ n x) - (∫ (x : Config 18), M0 A A (Φ n) x) / 2 = ∫ (x : Config 18), SF A x * Φ n x * (SF A x * HH (Φ n) x)
  have t := g.t n; have w := t.smooth_mul (sSF a.sm)
  --> t : Test (Φ n);  w : Test fun x => SF A x * Φ n x
  simp only [QQ,HH_SF a.sm t,mul_sub]
  --> ⊢ (∫ (x : Config 18), … - SF A x * Φ n x * BB (gr A) (Φ n) x) - (∫ (x : Config 18), M0 A A (Φ n) x) / 2 = ∫ (x : Config 18), SF A x * Φ n x * (SF A x * HH (Φ n) x)
  rw [integral_sub (((g.h.sf a).d n).slow_mul w.slow).integrable (w.mul_smooth (tBB (sgr a.sm) t).1).integrable,M0_eq a.sm a.sm t]; /-> ⊢ (∫ (a : Config 18), SF A a * Φ n a * (SF A a * HH (Φ n) a)) - (-∫ (x : Config 18), M0 A A (Φ n) x) / 2 - … = … -/ ring
theorem upper : ∃ᶠ f in nearGround system, AA f ≤ 1.036652 := by
  rw [Filter.Frequently,eventually_nearGround]; rintro ⟨d,d0,H⟩
  --> d : ℝ;  d0 : d > 0
  --> H : ∀ (ψ : (Fin 18 → Space) → ℝ), system.IsState ψ → system.energy ψ ≤ system.groundEnergy + d → ¬AA ψ ≤ 1.036652
  --> ⊢ False
  have := reg.neBot
  --> this : (nearGround system).NeBot
  choose Ψ s h using fun n => (nearGround_state (S := system) (lt_add_of_pos_right _ (rr0 n))).exists
  --> Ψ : ℕ → (Fin 18 → Space) → ℝ;  s : ∀ (n : ℕ), system.IsState (Ψ n)
  --> h : ∀ (n : ℕ), system.energy (Ψ n) < system.groundEnergy + rr n
  obtain ⟨Φ,g,-,l⟩ := good_of s fun n => (h n).le
  --> Φ : ℕ → Config 18 → ℝ;  g : Good Φ;  l : Tendsto (fun n => ∫ (x : Config 18), Φ n x ^ 2) atTop (𝓝 1)
  have k (c : ℝ) (c0 : 0 < c) {f : ℕ → ℝ} (h : Tendsto f atTop (𝓝 0)) := h.eventually_lt (l.const_mul c) (by linarith)
  --> k : ∀ (c : ℝ), 0 < c → ∀ {f : ℕ → ℝ}, Tendsto f atTop (𝓝 0) → ∀ᶠ (x : ℕ) in atTop, f x < c * ∫ (x_1 : Config 18), Φ x x_1 ^ 2
  obtain ⟨n,p,q,r,u⟩ := ((l.eventually_const_lt one_pos).and ((k d d0 (g.h.lim g.o)).and ((k 1e-8 (by norm_num) (g.up (nice_cs 0))).and (k 1e-8 (by norm_num) (g.up (nice_cs b1)))))).exists
  --> n : ℕ;  p : 0 < ∫ (x : Config 18), Φ n x ^ 2
  --> q : ∫ (x : Config 18), Φ n x * HH (Φ n) x < d * ∫ (x : Config 18), Φ n x ^ 2
  --> r : (QQ fun x => SF (cs 0) x * Φ n x) - (∫ (x : Config 18), M0 (cs 0) (cs 0) (Φ n) x) / 2 < 1e-8 * ∫ (x : Config 18), Φ n x ^ 2
  --> u : (QQ fun x => SF (cs b1) x * Φ n x) - (∫ (x : Config 18), M0 (cs b1) (cs b1) (Φ n) x) / 2 < 1e-8 * ∫ (x : Config 18), Φ n x ^ 2
  have t := g.t n; have tp := g.tp n; generalize Φ n = f at *
  --> f : Config 18 → ℝ;  p : 0 < ∫ (x : Config 18), f x ^ 2
  --> q : ∫ (x : Config 18), f x * HH f x < d * ∫ (x : Config 18), f x ^ 2
  --> r : (QQ fun x => SF (cs 0) x * f x) - (∫ (x : Config 18), M0 (cs 0) (cs 0) f x) / 2 < 1e-8 * ∫ (x : Config 18), f x ^ 2
  --> u : (QQ fun x => SF (cs b1) x * f x) - (∫ (x : Config 18), M0 (cs b1) (cs b1) f x) / 2 < 1e-8 * ∫ (x : Config 18), f x ^ 2
  --> t : Test f;  tp : TP f
  obtain ⟨a,a0,e,S⟩ := tp.norm p
  --> a : ℝ;  a0 : 0 < a;  e : a ^ 2 * ∫ (x : Config 18), f x ^ 2 = 1;  S : system.IsState fun x => a * f x
  have w (b) := (tp.sf (smcs b))
  --> w : ∀ (b : ℝ), TP fun x => SF (cs b) x * f x
  refine H _ S (by have := sqq S; rw [QQ_cm t,QQ] at this; linear_combination this+a^2*q.le+d*e) ?_
  --> ⊢ (AA fun x => a * f x) ≤ 1.036652
  have A : (∫ x, M0 (cs 0) (cs 0) f x)+∫ x, M0 (cs b1) (cs b1) f x = 58.32*∫ x, f x^2 := by
    rw [← integral_add (tM0 (smcs _) (smcs _) t).integrable (tM0 (smcs _) (smcs _) t).integrable,← integral_const_mul]
    --> ⊢ ∫ (a : Config 18), M0 (cs 0) (cs 0) f a + M0 (cs b1) (cs b1) f a = ∫ (a : Config 18), 58.32 * f a ^ 2
    refine icongr fun x => ?_
    --> x : Config 18  ⊢ M0 (cs 0) (cs 0) f x + M0 (cs b1) (cs b1) f x = 58.32 * f x ^ 2
    simp only [M0,bb_SF (smcs _),← add_mul,← sum_add_distrib]
    --> ⊢ (∑ x_1, ∑ x_2, (gr (cs 0) x_2 (x x_1) * pd (unit x_2) (cs 0) (x x_1) + gr (cs b1) x_2 (x x_1) * pd (unit x_2) (cs b1) (x x_1))) * f x ^ 2 = 58.32 * f x ^ 2
    rw [sum_congr rfl (g := fun _ => 3.24) fun i _ => by simp only [Fin.sum_univ_three,gr_eq,pcs]; trig (x i)]; /-> ⊢ (∑ x, 3.24) * f x ^ 2 = 58.32 * f x ^ 2 -/ norm_num
  have B : (∫ x, (SF (cs 0) x*f x)^2)+∫ x, (SF (cs b1) x*f x)^2 ≤ 324*∫ x, f x^2 := by
    rw [← integral_add ((w 0).1.pow 2).integrable ((w b1).1.pow 2).integrable,← integral_const_mul]
    --> ⊢ ∫ (a : Config 18), (SF (cs 0) a * f a) ^ 2 + (SF (cs b1) a * f a) ^ 2 ≤ ∫ (a : Config 18), 324 * f a ^ 2
    refine imono (fun x => ?_) (((w 0).1.pow 2).add ((w b1).1.pow 2)).integrable (by fun_prop)
    --> x : Config 18  ⊢ (SF (cs 0) x * f x) ^ 2 + (SF (cs b1) x * f x) ^ 2 ≤ 324 * f x ^ 2
    simp only [mul_pow,← add_mul]; gcongr; unfold SF
    --> ⊢ (∑ i, cs 0 (x i)) ^ 2 + (∑ i, cs b1 (x i)) ^ 2 ≤ 324
    grw [sq_sum_le_card_mul_sum_sq,sq_sum_le_card_mul_sum_sq,← mul_add,← sum_add_distrib]
    --> ⊢ ↑(#univ) * ∑ x_1, (cs 0 (x x_1) ^ 2 + cs b1 (x x_1) ^ 2) ≤ 324
    simp only [cs1]; /-> ⊢ ↑(#univ) * ∑ x_1, (cs 0 (x x_1) ^ 2 + sn 0 (x x_1) ^ 2) ≤ 324 -/ norm_num [cs,sn]
  simp only [AA,mul_left_comm _ a]; grw [resp_le ((w 0).cm a),resp_le ((w b1).cm a),QQ_cm (w 0).1,QQ_cm (w b1).1]
  --> ⊢ (355402e-7 * (a ^ 2 * QQ fun x => SF (cs 0) x * f x) + 9222e-10 * ∫ (x : Config 18), (a * (SF (cs 0) x * f x)) ^ 2) + (355402e-7 * (a ^ 2 * QQ fun x => SF (cs b1) x * f x) + 9222e-10 * ∫ (x : Config 18), (a * (SF (cs b1) x * f x)) ^ 2) ≤ 1.036652
  simp only [mul_pow a,integral_const_mul]
  --> ⊢ … + 9222e-10 * (a ^ 2 * ∫ (a : Config 18), (SF (cs 0) a * f a) ^ 2) + (… + 9222e-10 * (a ^ 2 * ∫ (a : Config 18), (SF (cs b1) a * f a) ^ 2)) ≤ 1.036652
  linear_combination a^2*(0.0355402*(r.le+u.le+A/2)+0.0000009222*B)+(0.0355402*(29.16+2e-8)+0.0000009222*324)*e

end QM
end
end

-- Module G
section
noncomputable section
namespace QM
open Filter Topology Finset
set_option maxHeartbeats 2000000

theorem dge {a b : Space} {d : ℝ} (h : d^2 ≤ ss b a) (y) : d ≤ ‖y-a‖+‖y-b‖ := by
  rw [ss_eq] at h; rw [norm_sub_rev y a]; /-> h : d ^ 2 ≤ ‖a - b‖ ^ 2  ⊢ d ≤ ‖a - y‖ + ‖y - b‖ -/ exact (le_of_sq_le_sq h (norm_nonneg _)).trans (norm_sub_le_norm_sub_add_norm_sub ..)
theorem dPP (p q : Fin 8) (y) : (if q = p then 0 else if q.1/2 = p.1/2 then (77/50) else 7.6) ≤ ‖y-PP p‖+‖y-PP q‖ := by
  apply dge; /-> ⊢ (if q = p then 0 else if ↑q / 2 = ↑p / 2 then 77 / 50 else 7.6) ^ 2 ≤ ss (PP q) (PP p) -/ fin_cases p <;> fin_cases q <;> simp [ss,yc,PP] <;> norm_num
theorem dP0 (p y) : ![6.49,4.96,4.96,6.49,4.96,6.49,6.49,4.96] p ≤ ‖y-PP p‖+‖y-P0‖ := by
  apply dge; /-> ⊢ ![6.49, 4.96, 4.96, 6.49, 4.96, 6.49, 6.49, 4.96] p ^ 2 ≤ ss P0 (PP p) -/ fin_cases p <;> simp [ss,yc,PP,P0] <;> norm_num
theorem dP1 (p y) : 4.96 ≤ ‖y-PP p‖+‖y-P0‖ := le_trans (by fin_cases p <;> norm_num) (dP0 p y)
theorem dP2 (p y) : ‖y-P0‖ ≤ ‖y-PP p‖+6.63 := (norm_sub_le_norm_sub_add_norm_sub y (PP p) P0).trans (add_le_add le_rfl (le_of_sq_le_sq (by
  --> ⊢ ‖PP p - P0‖ ^ 2 ≤ 6.63 ^ 2
  rw [← ss_eq]; fin_cases p <;> simp [ss,yc,PP,P0] <;> norm_num) (by norm_num)))
theorem sumD (p : Fin 8) (y) {f : Fin 8 → ℝ} (b c : ℝ) (hb : ∀ q, (77/50) ≤ ‖y-PP p‖+‖y-PP q‖ → f q ≤ b) (hc : ∀ q, 7.6 ≤ ‖y-PP p‖+‖y-PP q‖ → f q ≤ c) : ∑ q, f q ≤ f p+b+6*c := by
  refine (sum_le_sum (g := fun q : Fin 8 => if q = p then f p else if q.1/2 = p.1/2 then b else c) fun q _ => ?_).trans ?_
  --> q : Fin 8;  x✝ : q ∈ univ  ⊢ f q ≤ if q = p then f p else if ↑q / 2 = ↑p / 2 then b else c
  · have := dPP p q y; split_ifs at this ⊢ with k; rw [k]; exact hb q this; /-> k : ¬q = p;  h✝ : ¬↑q / 2 = ↑p / 2;  this : 7.6 ≤ ‖y - PP p‖ + ‖y - PP q‖  ⊢ f q ≤ c -/ exact hc q this
  --> ⊢ (∑ i, if i = p then f p else if ↑i / 2 = ↑p / 2 then b else c) ≤ f p + b + 6 * c
  · generalize f p = a; /-> a : ℝ  ⊢ (∑ i, if i = p then a else if ↑i / 2 = ↑p / 2 then b else c) ≤ a + b + 6 * c -/ fin_cases p <;> simp [Fin.sum_univ_eight] <;> linarith
def SB (y : Space) := ∑ p, bu ‖y-PP p‖
def SI (y : Space) := ∑ p, 1/max (77/50) ‖y-PP p‖
theorem imx {a r : ℝ} (p : 0 < a) (h : a ≤ (77/50) ∨ a ≤ r) : 1/max (77/50) r ≤ 1/a := one_div_le_one_div_of_le p (le_max_iff.2 h)
theorem geo (y) : SI y ≤ 2.88 ∧ SB y ≤ 1 ∧ 185.6*SI y+454*SB y ≤ 2.29*185.6+454 := by
  obtain ⟨p,m⟩ := Finite.exists_min fun p => ‖y-PP p‖
  --> p : Fin 8;  m : ∀ (x : Fin 8), ‖y - PP p‖ ≤ ‖y - PP x‖
  have i (r) := imx (r := r) (by norm_num) (.inl le_rfl)
  --> i : ∀ (r : ℝ), 1 / max (77 / 50) r ≤ 1 / (77 / 50)
  have a : SI y ≤ _ := sumD p y _ (1/(19/5)) (fun _ _ => i _) fun q h => imx (by norm_num) (.inr (by linarith [m q]))
  --> a : SI y ≤ 1 / max (77 / 50) ‖y - PP p‖ + 1 / (77 / 50) + 6 * (1 / (19 / 5))
  have := i ‖y-PP p‖
  --> this : 1 / max (77 / 50) ‖y - PP p‖ ≤ 1 / (77 / 50)
  rcases le_total (77/50) ‖y-PP p‖ with k|k
  --> k : 77 / 50 ≤ ‖y - PP p‖
  · have : SB y = 0 := sum_eq_zero fun q _ => bu_out (k.trans (m q))
    refine ⟨?_,?_,?_⟩ <;> linarith
  --> k : ‖y - PP p‖ ≤ 77 / 50
  have a : SI y ≤ _ := sumD p y _ (1/(303/50)) (fun _ _ => i _) fun q h => imx (by norm_num) (.inr (by linarith))
  --> a : SI y ≤ 1 / max (77 / 50) ‖y - PP p‖ + 1 / (77 / 50) + 6 * (1 / (303 / 50))
  have b : SB y ≤ _ := sumD p y (‖y-PP p‖/(77/50)) 0 (fun q h => max_le (by positivity) (by linarith)) fun q h => (bu_out (by linarith)).le
  --> b : SB y ≤ bu ‖y - PP p‖ + ‖y - PP p‖ / (77 / 50) + 6 * 0
  rw [bu_in k] at b; /-> b : SB y ≤ 1 - ‖y - PP p‖ / (77 / 50) + ‖y - PP p‖ / (77 / 50) + 6 * 0 -/ refine ⟨?_,?_,?_⟩ <;> linarith
theorem SB_z {y} (h : ‖y-P0‖ ≤ 3.42 ∨ 8.17 ≤ ‖y-P0‖) : SB y = 0 := sum_eq_zero fun p _ => bu_out (by rcases h with h|h <;> linarith [dP1 p y,dP2 p y])
theorem SI_in {y r} (h : ‖y-P0‖ ≤ r) (k : r ≤ 3.42) : SI y ≤ 4/(4.96-r)+4/(6.49-r) := by
  refine (sum_le_sum fun p _ => imx (a := ![6.49,4.96,4.96,6.49,4.96,6.49,6.49,4.96] p-r) (by fin_cases p <;> simp <;> linarith) (.inr (by linarith [dP0 p y]))).trans (le_of_eq ?_)
  --> ⊢ ∑ i, 1 / (![6.49, 4.96, 4.96, 6.49, 4.96, 6.49, 6.49, 4.96] i - r) = 4 / (4.96 - r) + 4 / (6.49 - r)
  simp [Fin.sum_univ_eight]; /-> ⊢ (6.49 - r)⁻¹ + (4.96 - r)⁻¹ + (4.96 - r)⁻¹ + (6.49 - r)⁻¹ + (4.96 - r)⁻¹ + (6.49 - r)⁻¹ + (6.49 - r)⁻¹ + (4.96 - r)⁻¹ = 4 / (4.96 - r) + 4 / (6.49 - r) -/ ring
def fo (e : Ep) (y Q : Space) (a : Fin 3 → ℝ) := ∑ k, a k*pd (unit k) (vv e) (y-Q)
theorem force (e y p) (r0 : 0 < ‖y-P0‖) (r1 : ∀ q, 0 < ‖y-PP q‖) : -(11*fo e y P0 (et cu e (PP p) · y)+∑ q, fo e y (PP q) (et cu e (PP p) · y)) ≤ bu ‖y-PP p‖*(1.01/‖y-PP p‖^2+0.66/‖y-PP p‖+2.4) := by
  rcases le_or_gt (77/50) ‖y-PP p‖ with k|k
  --> k : 77 / 50 ≤ ‖y - PP p‖
  · simp [fo,et,cu_out k,bu_out k]
  --> k : ‖y - PP p‖ < 77 / 50
  obtain ⟨⟨c0,-⟩,-,-,-,-,a,b,c⟩ := cu_b (PP p) y; dsimp only at c0 a b c
  --> c0 : 0 ≤ rd cu (PP p) 0 y;  a : rd cu (PP p) 0 y ≤ 1.12 * bu ‖y - PP p‖
  --> b : rd cu (PP p) 0 y ≤ 2.65 * bu ‖y - PP p‖ ^ 3
  --> c : rd cu (PP p) 0 y ≤ bu ‖y - PP p‖ * (1.01 + 0.66 * ‖y - PP p‖)
  have b0 := bu_in k.le; have b1 : 0 < bu ‖y-PP p‖ := by linarith
  --> b0 : bu ‖y - PP p‖ = 1 - ‖y - PP p‖ / (77 / 50)
  have H (Q) {d m : ℝ} (d0 : 0 < d) (l : d ≤ ‖y-Q‖) (h : rd cu (PP p) 0 y ≤ m*d^2) : -fo e y Q (et cu e (PP p) · y) ≤ m :=
    (et_force (d0.trans_le l)).trans (by grw [← l]; /-> Q : Space;  d m : ℝ;  d0 : 0 < d;  l : d ≤ ‖y - Q‖;  h : rd cu (PP p) 0 y ≤ m * d ^ 2  ⊢ rd cu (PP p) 0 y / d ^ 2 ≤ m -/ rwa [div_le_iff₀ (by positivity)])
  have A := H P0 (d := 3.42) (m := 0.096*bu ‖y-PP p‖) (by norm_num) (by linarith [dP1 p y]) (by linarith)
  --> A : (-fo e y P0 fun x => et cu e (PP p) x y) ≤ 96e-3 * bu ‖y - PP p‖
  have B := sumD p y (1.12*bu ‖y-PP p‖) (0.031*bu ‖y-PP p‖) (fun q h => H (PP q) (d := (77/50)*bu ‖y-PP p‖) (by linarith) (by linarith) (by linarith [pow_pos b1 3])) fun q h => H (PP q) (d := 6.06) (by norm_num) (by linarith) (by linarith)
  --> B : (∑ q, -fo e y (PP q) fun x => et cu e (PP p) x y) ≤ (-fo e y (PP p) fun x => et cu e (PP p) x y) + 1.12 * bu ‖y - PP p‖ + 6 * (31e-3 * bu ‖y - PP p‖)
  have C := H (PP p) (m := bu ‖y-PP p‖*(1.01/‖y-PP p‖^2+0.66/‖y-PP p‖)) (r1 p) le_rfl (c.trans_eq (by have := r1 p; /-> this : 0 < ‖y - PP p‖  ⊢ bu ‖y - PP p‖ * (1.01 + 0.66 * ‖y - PP p‖) = bu ‖y - PP p‖ * (1.01 / ‖y - PP p‖ ^ 2 + 0.66 / ‖y - PP p‖) * ‖y - PP p‖ ^ 2 -/ field_simp))
  --> C : (-fo e y (PP p) fun x => et cu e (PP p) x y) ≤ bu ‖y - PP p‖ * (1.01 / ‖y - PP p‖ ^ 2 + 0.66 / ‖y - PP p‖)
  rw [sum_neg_distrib] at B; /-> B : (-∑ x, fo e y (PP x) fun x => et cu e (PP p) x y) ≤ … -/ linarith
def Vp (r : ℝ) := bu r*(3.28/r^2+199.9/r-406)
@[fun_prop] theorem slow_bu (P : Space) : Slow fun y => bu ‖y-P‖ := by unfold bu; /-> ⊢ Slow fun y => max 0 (1 - ‖y - P‖ / (77 / 50)) -/ fun_prop
theorem wVp (P : Space) : Weight fun y => Vp ‖y-P‖ := Weight.slow_mul (by fun_prop) (slow_bu P)
theorem bart {u : F1} (t : Test u) (P) : ∫ y, Vp ‖y-P‖*u y^2 ≤ ∫ y, 53.3*bu ‖y-P‖*gradSq u y := by
  let I (r : ℝ) : ℝ := if r < (77/50) then -(1/(77/50)) else 0
  have sI : Slow fun y : Space => I ‖y-P‖ := .of_bounded (Measurable.ite (measurableSet_lt (by fun_prop) (by fun_prop)) measurable_const measurable_const) 1 fun y => by simp only [I]; /-> y : Space  ⊢ |if ‖y - P‖ < 77 / 50 then -(1 / (77 / 50)) else 0| ≤ 1 -/ split_ifs <;> norm_num
  refine barta_radial (g := fun r => bu r*(3.52/r+129.3-86.8*r)) (g' := fun r => I r*(3.52/r+129.3-86.8*r)+bu r*(-3.52/r^2-86.8)) (C := {(77/50)}) t P (by simp) (by unfold bu; fun_prop (disch := first | (intro x hx; exact (Set.mem_Ioi.1 hx).ne.symm) | simp)) ?_ ?_ (.add (.slow_mul (by fun_prop) sI) (.slow_mul (by fun_prop) (slow_bu P))) ((slow_bu P).const_mul _).weight (wVp P) ?_
  --> ⊢ ∀ r > 0, r ∉ {77 / 50} → HasDerivAt (fun r => bu r * (3.52 / r + 129.3 - 86.8 * r)) (I r * (3.52 / r + 129.3 - 86.8 * r) + bu r * (-3.52 / r ^ 2 - 86.8)) r
  · intro r r0 n
    --> r : ℝ;  r0 : r > 0;  n : r ∉ {77 / 50}
    have : HasDerivAt bu (I r) r := by
      rcases lt_or_gt_of_ne (show r ≠ (77/50) from n) with k|k
      --> k : r < 77 / 50
      · simp only [I,if_pos k]; /-> ⊢ HasDerivAt bu (-(1 / (77 / 50))) r -/ exact (((hasDerivAt_id' r).div_const _).const_sub 1).congr_of_eventuallyEq ((eventually_lt_nhds k).mono fun _ h => bu_in h.le)
      --> k : 77 / 50 < r
      · simp only [I,if_neg k.not_gt]; /-> ⊢ HasDerivAt bu 0 r -/ exact (hasDerivAt_const r 0).congr_of_eventuallyEq ((eventually_gt_nhds k).mono fun _ h => bu_out h.le)
    exact (this.fun_mul ((((hasDerivAt_const r 3.52).fun_div (hasDerivAt_id' r) r0.ne').add_const _).fun_sub ((hasDerivAt_id' r).const_mul _))).congr_deriv (by ring)
  --> ⊢ Weight fun x => bu ‖x - P‖ * (3.52 / ‖x - P‖ + 129.3 - 86.8 * ‖x - P‖) / ‖x - P‖
  · simp only [mul_div_assoc]; /-> ⊢ Weight fun x => bu ‖x - P‖ * ((3.52 / ‖x - P‖ + 129.3 - 86.8 * ‖x - P‖) / ‖x - P‖) -/ exact .slow_mul (by fun_prop) (slow_bu P)
  --> ⊢ ∀ (x : Space), ∀ r > 0, ‖x - P‖ = r → 0 ≤ 53.3 * bu ‖x - P‖ ∧ (53.3 * bu ‖x - P‖ = 0 → bu r * (3.52 / r + 129.3 - 86.8 * r) = 0) ∧ Vp ‖x - P‖ ≤ I r * (3.52 / r + 129.3 - 86.8 * r) + bu r * (-3.52 / r ^ 2 - 86.8) + 2 * (bu r * (3.52 / r + 129.3 - 86.8 * r)) / r - (bu r * (3.52 / r + 129.3 - 86.8 * r)) ^ 2 / (53.3 * bu ‖x - P‖)
  · intro y r r0 e; rw [e]
    --> y : Space;  r : ℝ;  r0 : r > 0;  e : ‖y - P‖ = r
    --> ⊢ 0 ≤ 53.3 * bu r ∧ (53.3 * bu r = 0 → …) ∧ Vp r ≤ … - … / (53.3 * bu r)
    refine ⟨by linarith [bu0 r],fun h => by simp [show bu r = 0 by linarith],?_⟩
    --> ⊢ Vp r ≤ I r * (3.52 / r + 129.3 - 86.8 * r) + bu r * (-3.52 / r ^ 2 - 86.8) + 2 * (bu r * (3.52 / r + 129.3 - 86.8 * r)) / r - (bu r * (3.52 / r + 129.3 - 86.8 * r)) ^ 2 / (53.3 * bu r)
    rcases lt_or_ge r (77/50) with k|k
    --> k : r < 77 / 50
    · have b0 := bu_in k.le; have b1 : 0 < bu r := by linarith
      --> b0 : bu r = 1 - r / (77 / 50)
      rw [show ∀ a : ℝ, (bu r*a)^2/(53.3*bu r) = bu r*a^2/53.3 from fun a => by field_simp]
      --> ⊢ Vp r ≤ … - bu r * (3.52 / r + 129.3 - 86.8 * r) ^ 2 / 53.3
      simp only [Vp,I,if_pos k,b0]; field_simp
      --> ⊢ (77 - r * 50) * (3.28 + r * 199.9 - r ^ 2 * 406) * 53.3 ≤ (-(r * 50 * (3.52 + r * 129.3 - r ^ 2 * 86.8)) + (77 - r * 50) * (-3.52 - r ^ 2 * 86.8) + (77 - r * 50) * (3.52 + r * 129.3 - r ^ 2 * 86.8) * 2) * 53.3 - (77 - r * 50) * (3.52 + r * 129.3 - r ^ 2 * 86.8) ^ 2
      have C (a b : ℝ) (p : a ≤ r) (q : r ≤ b) (i j : ℕ) := mul_nonneg (pow_nonneg (sub_nonneg.2 p) i) (pow_nonneg (sub_nonneg.2 q) j)
      --> C : ∀ (a b : ℝ), a ≤ r → r ≤ b → ∀ (i j : ℕ), 0 ≤ (r - a) ^ i * (b - r) ^ j
      have p := r0.le
      --> p : 0 ≤ r
      rcases le_total r 0.01 with q|p
      --> q : r ≤ 1e-2
      · have H := C _ _ p q; /-> H : ∀ (i j : ℕ), 0 ≤ (r - 0) ^ i * (1e-2 - r) ^ j -/ linarith only [H 0 5,H 1 4,H 2 3,H 3 2,H 4 1,H 5 0]
      --> p : 1e-2 ≤ r
      rcases le_total r 0.03 with q|p
      --> q : r ≤ 3e-2
      · have H := C _ _ p q; /-> H : ∀ (i j : ℕ), 0 ≤ (r - 1e-2) ^ i * (3e-2 - r) ^ j -/ linarith only [H 0 5,H 1 4,H 2 3,H 3 2,H 4 1,H 5 0]
      --> p : 3e-2 ≤ r
      rcases le_total r 0.1 with q|p
      --> q : r ≤ 0.1
      · have H := C _ _ p q; /-> H : ∀ (i j : ℕ), 0 ≤ (r - 3e-2) ^ i * (0.1 - r) ^ j -/ linarith only [H 0 5,H 1 4,H 2 3,H 3 2,H 4 1,H 5 0]
      --> p : 0.1 ≤ r
      rcases le_total r 0.2 with q|p
      --> q : r ≤ 0.2
      · have H := C _ _ p q; /-> H : ∀ (i j : ℕ), 0 ≤ (r - 0.1) ^ i * (0.2 - r) ^ j -/ linarith only [H 0 5,H 1 4,H 2 3,H 3 2,H 4 1,H 5 0]
      --> p : 0.2 ≤ r
      rcases le_total r 0.3 with q|p
      --> q : r ≤ 0.3
      · have H := C _ _ p q; /-> H : ∀ (i j : ℕ), 0 ≤ (r - 0.2) ^ i * (0.3 - r) ^ j -/ linarith only [H 0 5,H 1 4,H 2 3,H 3 2,H 4 1,H 5 0]
      --> p : 0.3 ≤ r
      rcases le_total r 0.4 with q|p
      --> q : r ≤ 0.4
      · have H := C _ _ p q; /-> H : ∀ (i j : ℕ), 0 ≤ (r - 0.3) ^ i * (0.4 - r) ^ j -/ linarith only [H 0 5,H 1 4,H 2 3,H 3 2,H 4 1,H 5 0]
      --> p : 0.4 ≤ r
      rcases le_total r 0.5 with q|p
      --> q : r ≤ 0.5
      · have H := C _ _ p q; /-> H : ∀ (i j : ℕ), 0 ≤ (r - 0.4) ^ i * (0.5 - r) ^ j -/ linarith only [H 0 5,H 1 4,H 2 3,H 3 2,H 4 1,H 5 0]
      --> p : 0.5 ≤ r
      rcases le_total r 0.6 with q|p
      --> q : r ≤ 0.6
      · have H := C _ _ p q; /-> H : ∀ (i j : ℕ), 0 ≤ (r - 0.5) ^ i * (0.6 - r) ^ j -/ linarith only [H 0 5,H 1 4,H 2 3,H 3 2,H 4 1,H 5 0]
      --> p : 0.6 ≤ r
      rcases le_total r 0.7 with q|p
      --> q : r ≤ 0.7
      · have H := C _ _ p q; /-> H : ∀ (i j : ℕ), 0 ≤ (r - 0.6) ^ i * (0.7 - r) ^ j -/ linarith only [H 0 5,H 1 4,H 2 3,H 3 2,H 4 1,H 5 0]
      --> p : 0.7 ≤ r
      rcases le_total r 0.8 with q|p
      --> q : r ≤ 0.8
      · have H := C _ _ p q; /-> H : ∀ (i j : ℕ), 0 ≤ (r - 0.7) ^ i * (0.8 - r) ^ j -/ linarith only [H 0 5,H 1 4,H 2 3,H 3 2,H 4 1,H 5 0]
      --> p : 0.8 ≤ r
      rcases le_total r 1 with q|p
      --> q : r ≤ 1
      · have H := C _ _ p q; /-> H : ∀ (i j : ℕ), 0 ≤ (r - 0.8) ^ i * (1 - r) ^ j -/ linarith only [H 0 5,H 1 4,H 2 3,H 3 2,H 4 1,H 5 0]
      --> p : 1 ≤ r
      rcases le_total r 1.2 with q|p
      --> q : r ≤ 1.2
      · have H := C _ _ p q; /-> H : ∀ (i j : ℕ), 0 ≤ (r - 1) ^ i * (1.2 - r) ^ j -/ linarith only [H 0 5,H 1 4,H 2 3,H 3 2,H 4 1,H 5 0]
      --> p : 1.2 ≤ r
      rcases le_total r 1.4 with q|p
      --> q : r ≤ 1.4
      · have H := C _ _ p q; /-> H : ∀ (i j : ℕ), 0 ≤ (r - 1.2) ^ i * (1.4 - r) ^ j -/ linarith only [H 0 5,H 1 4,H 2 3,H 3 2,H 4 1,H 5 0]
      --> p : 1.4 ≤ r
      have H := C _ _ p k.le; /-> H : ∀ (i j : ℕ), 0 ≤ (r - 1.4) ^ i * (77 / 50 - r) ^ j -/ linarith only [H 0 5,H 1 4,H 2 3,H 3 2,H 4 1,H 5 0]
    --> k : 77 / 50 ≤ r
    · simp [Vp,I,k.not_gt,bu_out k]

end QM
end
end

-- Module T
def T.Facts : Prop :=
  ((0 : ℝ) < Numerics.«tN») ∧
  (∀ «a» : ℕ, «a» < (6 : ℕ) → ((0 : ℝ) < (Numerics.«tk» «a»))) ∧
  True
section
noncomputable section
namespace QM
open Filter Topology Finset
set_option maxHeartbeats 2000000

open Numerics
def Rel (x m a b : ℝ) := |m| ≤ a ∧ |x-m| ≤ b-a
section
variable {x m a b y n c d : ℝ}
theorem Rel.k (h : 0 ≤ x) : Rel x x x x := by simp [Rel,abs_of_nonneg h]
theorem Rel.z : Rel 0 0 0 0 := .k le_rfl
theorem Rel.add (h : Rel x m a b) (k : Rel y n c d) : Rel (x+y) (m+n) (a+c) (b+d) := by simp only [Rel,abs_le] at *; grind
theorem Rel.sub (h : Rel x m a b) (k : Rel y n c d) : Rel (x-y) (m-n) (a+c) (b+d) := by simp only [Rel,abs_le] at *; /-> h : (-a ≤ m ∧ m ≤ a) ∧ -(b - a) ≤ x - m ∧ x - m ≤ b - a;  k : (-c ≤ n ∧ n ≤ c) ∧ -(d - c) ≤ y - n ∧ y - n ≤ d - c  ⊢ (-(a + c) ≤ m - n ∧ m - n ≤ a + c) ∧ -(b + d - (a + c)) ≤ x - y - (m - n) ∧ x - y - (m - n) ≤ b + d - (a + c) -/ grind
theorem Rel.mul (h : Rel x m a b) (k : Rel y n c d) : Rel (x*y) (m*n) (a*c) (b*d) := by
  have H {x y a b : ℝ} (p : |x| ≤ a) (q : |y| ≤ b) : |x*y| ≤ a*b := by rw [abs_mul]; exact mul_le_mul p q (abs_nonneg _) ((abs_nonneg _).trans p)
  refine ⟨H h.1 k.1,abs_le.2 ⟨?_,?_⟩⟩ <;> linarith [abs_le.1 (H h.1 k.2),abs_le.1 (H h.2 k.1),abs_le.1 (H h.2 k.2)]
theorem Rel.of (h : |x-m| ≤ a) : Rel x m |m| (|m|+a) := ⟨le_rfl,by linarith⟩
theorem Rel.le (h : Rel x m a b) : x ≤ m+(b-a) := by linarith [abs_le.1 h.2]
end
def GG : ℕ → ℕ → ℝ → ℝ
 | 0,m,z => z⁻¹^m*expNegInvGlue z
 | i+1,m,z => GG i (m+2) z-m*GG i (m+1) z
theorem GG_d (i m z) : HasDerivAt (GG i m) (GG (i+1) m z) z := by
  induction i generalizing m with
  | zero =>
    --> ⊢ HasDerivAt (GG 0 m) (GG (0 + 1) m z) z
    have := expNegInvGlue.hasDerivAt_polynomial_eval_inv_mul (Polynomial.X^m) z
    --> this : HasDerivAt (fun x => Polynomial.eval x⁻¹ (Polynomial.X ^ m) * expNegInvGlue x) (Polynomial.eval z⁻¹ (Polynomial.X ^ 2 * (Polynomial.X ^ m - Polynomial.derivative (Polynomial.X ^ m))) * expNegInvGlue z) z
    simp only [Polynomial.eval_pow,Polynomial.eval_X] at this
    --> this : HasDerivAt (fun x => x⁻¹ ^ m * expNegInvGlue x) … z
    refine this.congr_deriv ?_
    --> ⊢ Polynomial.eval z⁻¹ (Polynomial.X ^ 2 * (Polynomial.X ^ m - Polynomial.derivative (Polynomial.X ^ m))) * expNegInvGlue z = GG (0 + 1) m z
    cases m <;> simp [GG]; /-> this : HasDerivAt (fun x => x⁻¹ ^ (n✝ + 1) * expNegInvGlue x) (Polynomial.eval z⁻¹ (Polynomial.X ^ 2 * (Polynomial.X ^ (n✝ + 1) - Polynomial.derivative (Polynomial.X ^ (n✝ + 1)))) * expNegInvGlue z) z  ⊢ (z ^ 2)⁻¹ * ((z ^ (n✝ + 1))⁻¹ - (↑n✝ + 1) * (z ^ n✝)⁻¹) * expNegInvGlue z = (z ^ (n✝ + 1 + 2))⁻¹ * expNegInvGlue z - (↑n✝ + 1) * ((z ^ (n✝ + 1 + 1))⁻¹ * expNegInvGlue z) -/ ring
  --> ih : ∀ (m : ℕ), HasDerivAt (GG i m) (GG (i + 1) m z) z
  --> ⊢ HasDerivAt (GG (i + 1) m) (GG (i + 1 + 1) m z) z
  | succ i ih => exact (ih _).sub ((ih _).const_mul _)
theorem GG_z {z} (h : z ≤ 0) (i m) : GG i m z = 0 := by induction i generalizing m <;> simp [GG,expNegInvGlue.zero_of_nonpos h, *]
theorem GG_p {z} (h : 0 < z) (m) : GG 0 m z = (1/z)^m*Real.exp (-(1/z)) := by simp [GG,expNegInvGlue,h.not_ge]
theorem GG_b {x y z} (a : x ≤ z) (b : z ≤ y) (i m) : GB i m 0 x y ≤ GG i m z ∧ GG i m z ≤ GB i m 1 x y := by
  induction i generalizing m with
  | zero =>
    --> ⊢ GB 0 m 0 x y ≤ GG 0 m z ∧ GG 0 m z ≤ GB 0 m 1 x y
    unfold GB Gb; simp only [if_true,one_ne_zero,if_false]
    --> ⊢ (if x < 1e-4 then 0 else (1 / y) ^ m * Real.exp (-(1 / x))) ≤ GG 0 m z ∧ GG 0 m z ≤ if x < 1e-4 then ↑(m + 40).factorial * y ^ 40 else (1 / x) ^ m * Real.exp (-(1 / y))
    split_ifs with h
    --> h : x < 1e-4  ⊢ 0 ≤ GG 0 m z ∧ GG 0 m z ≤ ↑(m + 40).factorial * y ^ 40
    · rcases le_or_gt z 0 with k|k
      --> k : z ≤ 0
      · rw [GG_z k]; /-> ⊢ 0 ≤ 0 ∧ 0 ≤ ↑(m + 40).factorial * y ^ 40 -/ exact ⟨le_rfl,by positivity⟩
      --> k : 0 < z
      rw [GG_p k]; refine ⟨by positivity,?_⟩
      --> ⊢ (1 / z) ^ m * Real.exp (-(1 / z)) ≤ ↑(m + 40).factorial * y ^ 40
      grw [← b,Real.exp_neg,← Real.pow_div_factorial_le_exp (1/z) (by positivity) (m+40)]
      --> ⊢ (1 / z) ^ m * ((1 / z) ^ (m + 40) / ↑(m + 40).factorial)⁻¹ ≤ ↑(m + 40).factorial * z ^ 40
      apply le_of_eq; rw [pow_add]; /-> ⊢ (1 / z) ^ m * ((1 / z) ^ m * (1 / z) ^ 40 / ↑(m + 40).factorial)⁻¹ = ↑(m + 40).factorial * z ^ 40 -/ field_simp
    --> h : ¬x < 1e-4
    --> ⊢ (1 / y) ^ m * Real.exp (-(1 / x)) ≤ GG 0 m z ∧ GG 0 m z ≤ (1 / x) ^ m * Real.exp (-(1 / y))
    · have : 0 < x := by linarith
      have k : 0 < z := by linarith
      have : 0 < y := by linarith
      rw [GG_p k]; /-> ⊢ (1 / y) ^ m * Real.exp (-(1 / x)) ≤ (1 / z) ^ m * Real.exp (-(1 / z)) ∧ (1 / z) ^ m * Real.exp (-(1 / z)) ≤ (1 / x) ^ m * Real.exp (-(1 / y)) -/ constructor <;> gcongr
  | succ i ih =>
    --> ih : ∀ (m : ℕ), GB i m 0 x y ≤ GG i m z ∧ GG i m z ≤ GB i m 1 x y
    --> ⊢ GB (i + 1) m 0 x y ≤ GG (i + 1) m z ∧ GG (i + 1) m z ≤ GB (i + 1) m 1 x y
    unfold GB; simp only [GG,Nat.succ_ne_zero,if_false,Nat.add_sub_cancel,Nat.sub_zero,Nat.sub_self]
    --> ⊢ GB i (m + 2) 0 x y - ↑m * GB i (m + 1) 1 x y ≤ GG i (m + 2) z - ↑m * GG i (m + 1) z ∧ GG i (m + 2) z - ↑m * GG i (m + 1) z ≤ GB i (m + 2) 1 x y - ↑m * GB i (m + 1) 0 x y
    constructor <;> gcongr <;> simp only [ih]
def th (s : ℝ) := 1-∑ a ∈ range 6, tc a/tN*GG 0 0 (tk a*(3.42^2-s))
@[fun_prop] theorem sth : Sm th := by
  have : Sm expNegInvGlue := expNegInvGlue.contDiff
  unfold th GG; simp only [pow_zero]; /-> ⊢ ContDiff ℝ ↑⊤ fun s => 1 - ∑ x ∈ range 6, tc x / tN * (1 * expNegInvGlue (tk x * (3.42 ^ 2 - s))) -/ fun_prop
theorem dth (i) : deriv^[i] th = fun s => (if i = 0 then 1 else 0)-∑ a ∈ range 6, tc a/tN*(-tk a)^i*GG i 0 (tk a*(3.42^2-s)) := by
  induction i with
  --> ⊢ deriv^[0] th = fun s => (if 0 = 0 then 1 else 0) - ∑ a ∈ range 6, tc a / tN * (-tk a) ^ 0 * GG 0 0 (tk a * (3.42 ^ 2 - s))
  | zero => ext; /-> x✝ : ℝ  ⊢ deriv^[0] th x✝ = (if 0 = 0 then 1 else 0) - ∑ a ∈ range 6, tc a / tN * (-tk a) ^ 0 * GG 0 0 (tk a * (3.42 ^ 2 - x✝)) -/ simp [th]
  | succ i ih =>
    --> ih : deriv^[i] th = fun s => (if i = 0 then 1 else 0) - ∑ a ∈ range 6, tc a / tN * (-tk a) ^ i * GG i 0 (tk a * (3.42 ^ 2 - s))
    --> ⊢ deriv^[i + 1] th = fun s => (if i + 1 = 0 then 1 else 0) - ∑ a ∈ range 6, tc a / tN * (-tk a) ^ (i + 1) * GG (i + 1) 0 (tk a * (3.42 ^ 2 - s))
    rw [Function.iterate_succ_apply',ih]; ext s
    --> s : ℝ
    --> ⊢ deriv (fun s => (if i = 0 then 1 else 0) - ∑ a ∈ range 6, tc a / tN * (-tk a) ^ i * GG i 0 (tk a * (3.42 ^ 2 - s))) s = …
    refine ((HasDerivAt.fun_sum fun a _ => ((GG_d i 0 _).comp s (((hasDerivAt_id' s).const_sub _).const_mul _)).const_mul _).const_sub _).deriv.trans ?_
    --> ⊢ -∑ i_1 ∈ range 6, tc i_1 / tN * (-tk i_1) ^ i * (GG (i + 1) 0 (tk i_1 * (3.42 ^ 2 - s)) * (tk i_1 * -1)) = …
    rw [if_neg (by simp),zero_sub]; congr 1; /-> ⊢ ∑ i_1 ∈ range 6, tc i_1 / tN * (-tk i_1) ^ i * (GG (i + 1) 0 (tk i_1 * (3.42 ^ 2 - s)) * (tk i_1 * -1)) = ∑ a ∈ range 6, tc a / tN * (-tk a) ^ (i + 1) * GG (i + 1) 0 (tk a * (3.42 ^ 2 - s)) -/ exact sum_congr rfl fun _ _ => by ring
theorem th_out (h : T.Facts) {y} (k : 3.42 ≤ ‖y-P0‖) (i) : rd th P0 i y = if i = 0 then 1 else 0 := by
  simp only [rd,dth,ss_eq]; rw [sum_eq_zero,sub_zero]; intro a ha
  --> a : ℕ;  ha : a ∈ range 6  ⊢ tc a / tN * (-tk a) ^ i * GG i 0 (tk a * (3.42 ^ 2 - ‖y - P0‖ ^ 2)) = 0
  rw [GG_z (mul_nonpos_of_nonneg_of_nonpos (h.2.1 a (by simpa using ha)).le (by nlinarith)),mul_zero]
theorem th_zero (h : T.Facts) : rd th P0 0 P0 = 0 := by
  suffices th 0 = 0 by simpa [rd,ss_eq]
  simp only [th,div_mul_eq_mul_div,← sum_div]; rw [sub_eq_zero,eq_div_iff h.1.ne',one_mul]
  --> ⊢ tN = ∑ i ∈ range 6, tc i * GG 0 0 (tk i * (3.42 ^ 2 - 0))
  refine sum_congr rfl fun a ha => ?_
  --> a : ℕ;  ha : a ∈ range 6
  --> ⊢ tc a * Real.exp (-(1 / (tk a * 3.42 ^ 2))) = tc a * GG 0 0 (tk a * (3.42 ^ 2 - 0))
  rw [GG_p (mul_pos (h.2.1 a (by simpa using ha)) (by norm_num))]; /-> ⊢ … = tc a * ((1 / (tk a * (3.42 ^ 2 - 0))) ^ 0 * Real.exp (-(1 / (tk a * (3.42 ^ 2 - 0))))) -/ simp
def TB (y : Space) (K A N : ℝ) := pkk th P0 y ≤ K ∧ A ≤ 2250*rd th P0 0 y-max (pu0 th P0 y) (pu1 th P0 y) ∧ pna th P0 y ≤ N ∧ pmm th P0 y ≤ 3.3
theorem th_in (h : T.Facts) {y u v K A N} (p : u ≤ ss P0 y) (q : ss P0 y ≤ v) (c : 0 ≤ tcheck u v K A N) : TB y K A N := by
  unfold tcheck at c
  extract_lets g m r bu0 bu1 bka bkb bkc bkd bmm bna at c
  --> g : ℕ → ℕ → ℕ → ℝ;  m r : ℕ → ℝ;  bu0 bu1 bka bkb bkc bkd bmm bna : ℝ
  --> c : 0 ≤ min (min (K - (bkd + max 0 bka + max 0 bkb + max 0 bkc)) (2250 * (m 1 - r 1) - max bu0 bu1 - A)) (min (N - bna) (3.3 - bmm))
  have H (i) : |rd th P0 i y-m (i+1)| ≤ r (i+1) := by
    simp only [rd,dth,m,r,Nat.succ_ne_zero,if_false,Nat.add_sub_cancel,Nat.add_eq_right,sub_sub_sub_cancel_left,← sum_sub_distrib,← mul_sub]
    --> ⊢ |(if i = 0 then 1 else 0) - ∑ a ∈ range 6, tc a / tN * (-tk a) ^ i * GG i 0 (tk a * (3.42 ^ 2 - ss P0 y)) - (↑(if i = 0 then 1 else 0) - ∑ x ∈ range 6, tc x / tN * (-tk x) ^ i * ((g i x 0 + g i x 1) / 2))| ≤ ∑ x ∈ range 6, |tc x / tN * (-tk x) ^ i| * ((g i x 1 - g i x 0) / 2)
    try simp only [Nat.cast_ite,Nat.cast_one,Nat.cast_zero,sub_sub_sub_cancel_left,← sum_sub_distrib,← mul_sub]
    --> ⊢ |∑ x ∈ range 6, tc x / tN * (-tk x) ^ i * ((g i x 0 + g i x 1) / 2 - GG i 0 (tk x * (3.42 ^ 2 - ss P0 y)))| ≤ …
    refine le_trans (abs_sum_le_sum_abs (G := ℝ) _ _) (sum_le_sum fun a ha => ?_)
    --> a : ℕ;  ha : a ∈ range 6
    --> ⊢ |tc a / tN * (-tk a) ^ i * ((g i a 0 + g i a 1) / 2 - GG i 0 (tk a * (3.42 ^ 2 - ss P0 y)))| ≤ |tc a / tN * (-tk a) ^ i| * ((g i a 1 - g i a 0) / 2)
    rw [abs_mul]; refine mul_le_mul_of_nonneg_left ?_ (abs_nonneg _)
    --> ⊢ |(g i a 0 + g i a 1) / 2 - GG i 0 (tk a * (3.42 ^ 2 - ss P0 y))| ≤ (g i a 1 - g i a 0) / 2
    have k := h.2.1 a (by simpa using ha)
    --> k : 0 < tk a
    have : g i a 0 ≤ GG i 0 (tk a*(3.42^2-ss P0 y)) ∧ GG i 0 (tk a*(3.42^2-ss P0 y)) ≤ g i a 1 := GG_b (x := tk a*(3.42^2-v)) (y := tk a*(3.42^2-u)) (by gcongr) (by gcongr) i 0
    rw [abs_le]; /-> ⊢ -((g i a 1 - g i a 0) / 2) ≤ … ∧ (g i a 0 + g i a 1) / 2 - GG i 0 (tk a * (3.42 ^ 2 - ss P0 y)) ≤ (g i a 1 - g i a 0) / 2 -/ constructor <;> linarith
  have h0 : |ss P0 y-m 0| ≤ r 0 := by simp only [m,r,if_true,abs_le]; /-> ⊢ -((v - u) / 2) ≤ ss P0 y - (u + v) / 2 ∧ ss P0 y - (u + v) / 2 ≤ (v - u) / 2 -/ constructor <;> linarith
  replace h0 := Rel.of h0
  --> h0 : Rel (ss P0 y) (m 0) |m 0| (|m 0| + r 0)
  have h1 := Rel.of (H 0)
  --> h1 : Rel (rd th P0 0 y) (m (0 + 1)) |m (0 + 1)| (|m (0 + 1)| + r (0 + 1))
  have h2 := Rel.of (H 1)
  --> h2 : Rel (rd th P0 1 y) (m (1 + 1)) |m (1 + 1)| (|m (1 + 1)| + r (1 + 1))
  have h3 := Rel.of (H 2)
  --> h3 : Rel (rd th P0 2 y) (m (2 + 1)) |m (2 + 1)| (|m (2 + 1)| + r (2 + 1))
  have h4 := Rel.of (H 3)
  --> h4 : Rel (rd th P0 3 y) (m (3 + 1)) |m (3 + 1)| (|m (3 + 1)| + r (3 + 1))
  have h5 := Rel.of (H 4)
  --> h5 : Rel (rd th P0 4 y) (m (4 + 1)) |m (4 + 1)| (|m (4 + 1)| + r (4 + 1))
  have zu0 : pu0 th P0 y ≤ bu0 := by
    have : pu0 th P0 y = eu0 (ss P0 y) (rd th P0 0 y) (rd th P0 1 y) (rd th P0 2 y) (rd th P0 3 y) (rd th P0 4 y) := by unfold pu0 eu0; ring
    rw [this]; apply Rel.le; unfold eu0 au0; exact ((((((((((((((((Rel.z.sub ((((((Rel.k (by norm_num)).mul h0).mul h0).mul h0).mul h3).mul h5)).sub ((((((Rel.k (by norm_num)).mul h0).mul h0).mul h0).mul h4).mul h4)).sub (((((Rel.k (by norm_num)).mul h0).mul h0).mul h2).mul h4)).sub (((((Rel.k (by norm_num)).mul h0).mul h0).mul h2).mul h5)).sub (((((Rel.k (by norm_num)).mul h0).mul h0).mul h3).mul h3)).sub (((((Rel.k (by norm_num)).mul h0).mul h0).mul h3).mul h4)).add ((((Rel.k (by norm_num)).mul h0).mul h1).mul h4)).add ((((Rel.k (by norm_num)).mul h0).mul h2).mul h2)).sub ((((Rel.k (by norm_num)).mul h0).mul h2).mul h3)).sub ((((Rel.k (by norm_num)).mul h0).mul h2).mul h4)).sub ((((Rel.k (by norm_num)).mul h0).mul h3).mul h3)).add (((Rel.k (by norm_num)).mul h1).mul h1)).sub (((Rel.k (by norm_num)).mul h1).mul h2)).add (((Rel.k (by norm_num)).mul h1).mul h3)).sub (((Rel.k (by norm_num)).mul h2).mul h2)).sub (((Rel.k (by norm_num)).mul h2).mul h3))
  have zu1 : pu1 th P0 y ≤ bu1 := by
    have : pu1 th P0 y = eu1 (ss P0 y) (rd th P0 0 y) (rd th P0 1 y) (rd th P0 2 y) (rd th P0 3 y) (rd th P0 4 y) := by unfold pu1 eu1; ring
    rw [this]; apply Rel.le; unfold eu1 au1; exact ((((((((((((((((((Rel.z.sub ((((((Rel.k (by norm_num)).mul h0).mul h0).mul h0).mul h3).mul h5)).sub ((((((Rel.k (by norm_num)).mul h0).mul h0).mul h0).mul h4).mul h4)).add (((((Rel.k (by norm_num)).mul h0).mul h0).mul h1).mul h5)).sub (((((Rel.k (by norm_num)).mul h0).mul h0).mul h2).mul h4)).sub (((((Rel.k (by norm_num)).mul h0).mul h0).mul h2).mul h5)).sub (((((Rel.k (by norm_num)).mul h0).mul h0).mul h3).mul h3)).sub (((((Rel.k (by norm_num)).mul h0).mul h0).mul h3).mul h4)).sub ((((Rel.k (by norm_num)).mul h0).mul h1).mul h3)).add ((((Rel.k (by norm_num)).mul h0).mul h1).mul h4)).add ((((Rel.k (by norm_num)).mul h0).mul h2).mul h2)).sub ((((Rel.k (by norm_num)).mul h0).mul h2).mul h3)).sub ((((Rel.k (by norm_num)).mul h0).mul h2).mul h4)).sub ((((Rel.k (by norm_num)).mul h0).mul h3).mul h3)).add (((Rel.k (by norm_num)).mul h1).mul h1)).sub (((Rel.k (by norm_num)).mul h1).mul h2)).add (((Rel.k (by norm_num)).mul h1).mul h3)).sub (((Rel.k (by norm_num)).mul h2).mul h2)).sub (((Rel.k (by norm_num)).mul h2).mul h3))
  have zka : pka th P0 y ≤ bka := by
    have : pka th P0 y = eka (ss P0 y) (rd th P0 0 y) (rd th P0 1 y) (rd th P0 2 y) (rd th P0 3 y) (rd th P0 4 y) := by unfold pka eka; /-> ⊢ 16 * ss P0 y ^ 2 * rd th P0 2 y ^ 2 - 324 * ss P0 y * rd th P0 0 y * rd th P0 2 y / 25 + 648 * ss P0 y * rd th P0 1 y ^ 2 / 25 + 16 * ss P0 y * rd th P0 1 y * rd th P0 2 y = 0 + 16 * ss P0 y * ss P0 y * rd th P0 2 y * rd th P0 2 y - 12.96 * ss P0 y * rd th P0 0 y * rd th P0 2 y + 25.92 * ss P0 y * rd th P0 1 y * rd th P0 1 y + 16 * ss P0 y * rd th P0 1 y * rd th P0 2 y -/ ring
    rw [this]; apply Rel.le; unfold eka aka; exact ((((Rel.z.add (((((Rel.k (by norm_num)).mul h0).mul h0).mul h3).mul h3)).sub ((((Rel.k (by norm_num)).mul h0).mul h1).mul h3)).add ((((Rel.k (by norm_num)).mul h0).mul h2).mul h2)).add ((((Rel.k (by norm_num)).mul h0).mul h2).mul h3))
  have zkb : pkb th P0 y ≤ bkb := by
    have : pkb th P0 y = ekb (ss P0 y) (rd th P0 0 y) (rd th P0 1 y) (rd th P0 2 y) (rd th P0 3 y) (rd th P0 4 y) := by unfold pkb ekb; /-> ⊢ -324 * ss P0 y * rd th P0 0 y * rd th P0 2 y / 25 + 648 * ss P0 y * rd th P0 1 y ^ 2 / 25 + 6561 * rd th P0 0 y ^ 2 / 625 - 324 * rd th P0 0 y * rd th P0 1 y / 25 = 0 - 12.96 * ss P0 y * rd th P0 0 y * rd th P0 2 y + 25.92 * ss P0 y * rd th P0 1 y * rd th P0 1 y + 10.4976 * rd th P0 0 y * rd th P0 0 y - 12.96 * rd th P0 0 y * rd th P0 1 y -/ ring
    rw [this]; apply Rel.le; unfold ekb akb; exact ((((Rel.z.sub ((((Rel.k (by norm_num)).mul h0).mul h1).mul h3)).add ((((Rel.k (by norm_num)).mul h0).mul h2).mul h2)).add (((Rel.k (by norm_num)).mul h1).mul h1)).sub (((Rel.k (by norm_num)).mul h1).mul h2))
  have zkc : pkc th P0 y ≤ bkc := by
    have : pkc th P0 y = ekc (ss P0 y) (rd th P0 0 y) (rd th P0 1 y) (rd th P0 2 y) (rd th P0 3 y) (rd th P0 4 y) := by unfold pkc ekc; /-> ⊢ 324 * ss P0 y * rd th P0 0 y * rd th P0 2 y / 25 - 324 * ss P0 y * rd th P0 1 y ^ 2 / 25 = 0 + 12.96 * ss P0 y * rd th P0 0 y * rd th P0 2 y - 12.96 * ss P0 y * rd th P0 1 y * rd th P0 1 y -/ ring
    rw [this]; apply Rel.le; unfold ekc akc; /-> ⊢ Rel (0 + 12.96 * ss P0 y * rd th P0 0 y * rd th P0 2 y - 12.96 * ss P0 y * rd th P0 1 y * rd th P0 1 y) (0 + 12.96 * m 0 * m 1 * m 3 - 12.96 * m 0 * m 2 * m 2) (0 + 12.96 * |m 0| * |m 1| * |m 3| + 12.96 * |m 0| * |m 2| * |m 2|) (0 + 12.96 * (|m 0| + r 0) * (|m 1| + r 1) * (|m 3| + r 3) + 12.96 * (|m 0| + r 0) * (|m 2| + r 2) * (|m 2| + r 2)) -/ exact ((Rel.z.add ((((Rel.k (by norm_num)).mul h0).mul h1).mul h3)).sub ((((Rel.k (by norm_num)).mul h0).mul h2).mul h2))
  have zkd : pkd th P0 y ≤ bkd := by
    have : pkd th P0 y = ekd (ss P0 y) (rd th P0 0 y) (rd th P0 1 y) (rd th P0 2 y) (rd th P0 3 y) (rd th P0 4 y) := by unfold pkd ekd; /-> ⊢ 4 * rd th P0 1 y ^ 2 = 0 + 4 * rd th P0 1 y * rd th P0 1 y -/ ring
    rw [this]; apply Rel.le; unfold ekd akd; /-> ⊢ Rel (0 + 4 * rd th P0 1 y * rd th P0 1 y) (0 + 4 * m 2 * m 2) (0 + 4 * |m 2| * |m 2|) (0 + 4 * (|m 2| + r 2) * (|m 2| + r 2)) -/ exact (Rel.z.add (((Rel.k (by norm_num)).mul h2).mul h2))
  have zmm : pmm th P0 y ≤ bmm := by
    have : pmm th P0 y = emm (ss P0 y) (rd th P0 0 y) (rd th P0 1 y) (rd th P0 2 y) (rd th P0 3 y) (rd th P0 4 y) := by unfold pmm emm; /-> ⊢ 4 * ss P0 y * rd th P0 1 y ^ 2 + 81 * rd th P0 0 y ^ 2 / 25 = 0 + 4 * ss P0 y * rd th P0 1 y * rd th P0 1 y + 3.24 * rd th P0 0 y * rd th P0 0 y -/ ring
    rw [this]; apply Rel.le; unfold emm amm; /-> ⊢ Rel (0 + 4 * ss P0 y * rd th P0 1 y * rd th P0 1 y + 3.24 * rd th P0 0 y * rd th P0 0 y) (0 + 4 * m 0 * m 2 * m 2 + 3.24 * m 1 * m 1) (0 + 4 * |m 0| * |m 2| * |m 2| + 3.24 * |m 1| * |m 1|) (0 + 4 * (|m 0| + r 0) * (|m 2| + r 2) * (|m 2| + r 2) + 3.24 * (|m 1| + r 1) * (|m 1| + r 1)) -/ exact ((Rel.z.add ((((Rel.k (by norm_num)).mul h0).mul h2).mul h2)).add (((Rel.k (by norm_num)).mul h1).mul h1))
  have zna : pna th P0 y ≤ bna := by
    have : pna th P0 y = ena (ss P0 y) (rd th P0 0 y) (rd th P0 1 y) (rd th P0 2 y) (rd th P0 3 y) (rd th P0 4 y) := by unfold pna ena; /-> ⊢ -8 * ss P0 y * rd th P0 1 y ^ 2 + 81 * rd th P0 0 y ^ 2 / 25 = 0 - 8 * ss P0 y * rd th P0 1 y * rd th P0 1 y + 3.24 * rd th P0 0 y * rd th P0 0 y -/ ring
    rw [this]; apply Rel.le; unfold ena ana; /-> ⊢ Rel (0 - 8 * ss P0 y * rd th P0 1 y * rd th P0 1 y + 3.24 * rd th P0 0 y * rd th P0 0 y) (0 - 8 * m 0 * m 2 * m 2 + 3.24 * m 1 * m 1) (0 + 8 * |m 0| * |m 2| * |m 2| + 3.24 * |m 1| * |m 1|) (0 + 8 * (|m 0| + r 0) * (|m 2| + r 2) * (|m 2| + r 2) + 3.24 * (|m 1| + r 1) * (|m 1| + r 1)) -/ exact ((Rel.z.sub ((((Rel.k (by norm_num)).mul h0).mul h2).mul h2)).add (((Rel.k (by norm_num)).mul h1).mul h1))
  simp only [le_min_iff,sub_nonneg] at c
  --> c : (bkd + max 0 bka + max 0 bkb + max 0 bkc ≤ K ∧ A ≤ 2250 * (m 1 - r 1) - max bu0 bu1) ∧ bna ≤ N ∧ bmm ≤ 3.3
  refine ⟨le_trans (by unfold pkk; gcongr) c.1.1,?_,zna.trans c.2.1,zmm.trans c.2.2⟩
  --> ⊢ A ≤ 2250 * rd th P0 0 y - max (pu0 th P0 y) (pu1 th P0 y)
  linarith [max_le_max zu0 zu1,abs_le.1 (H 0),c.1.2]

end QM
end
end

-- Module R
def R.Facts : Prop :=
  (((0 : ℕ) < (Numerics.«nn»)) ∧ (((Numerics.«nn») ≤ (Numerics.«nt»)) ∧ (((Numerics.«md» (0 : ℕ)) = (0 : ℝ)) ∧ (((Numerics.«md» (Numerics.«nn»)) = (1 : ℝ)) ∧ ((0 : ℝ) ≤ (Numerics.«cw» (0 : ℕ))))))) ∧
  (∀ «j» : ℕ, «j» < (Numerics.«nt») → ((Numerics.«rm» «j») < (Numerics.«rm» («j» + (1 : ℕ))))) ∧
  (∀ «j» : ℕ, «j» < (Numerics.«nn») → ((Numerics.«Kd» «j») ≤ (11.5 : ℝ))) ∧
  (∀ «j» : ℕ, «j» < ((Numerics.«nn») - (1 : ℕ)) → (∀ «l» : ℕ, «l» < (4 : ℕ) → (∀ «e» : ℕ, «e» < (2 : ℕ) → (Numerics.psd (4 : ℕ) fun «a» «b» : ℕ => (Numerics.«Mx» «l» («j» + (1 : ℕ)) ((«j» + (1 : ℕ)) + «e») «a» «b»))))) ∧
  (∀ «l» : ℕ, «l» < (4 : ℕ) → ((0 : ℝ) ≤ (Numerics.«Pm» «l» (1 : ℕ) (0 : ℕ) (0 : ℕ)))) ∧
  (∀ «l» : ℕ, «l» < (4 : ℕ) → (Numerics.psd (3 : ℕ) fun «a» «b» : ℕ => ((if ((«a» = «b») ∧ ((0 : ℕ) < «a»)) then ((1 : ℝ)) else (0 : ℝ)) - (Numerics.«Pm» «l» (Numerics.«nn») «a» «b»)))) ∧
  True
section
noncomputable section
namespace QM
open Filter Topology Finset
set_option maxHeartbeats 2000000

open Numerics
def ix (r : ℝ) := Nat.findGreatest (fun j => rm j < r) nt
theorem mix (f : ℕ → ℝ) : Measurable fun r => f (ix r) := measurable_from_nat.comp (Monotone.measurable fun _ _ h => Nat.findGreatest_mono_left (fun _ k => lt_of_lt_of_le k h) _)
theorem ix_le (r) : ix r ≤ nt := Nat.findGreatest_le _
theorem bix (f : ℕ → ℝ) : ∃ C, ∀ r, |f (ix r)| ≤ C := ⟨_,fun r => single_le_sum (f := fun j => |f j|) (fun _ _ => abs_nonneg _) (mem_range_succ_iff.2 (ix_le r))⟩
theorem ix_hi {r} (k : ix r < nt) : r ≤ rm (ix r+1) := not_lt.1 (Nat.findGreatest_is_greatest (P := fun j => rm j < r) (Nat.lt_succ_self _) k)
def stepf (f : ℕ → ℝ) (P y : Space) := f (ix ‖y-P‖)
@[fun_prop] theorem slow_step (f P) : Slow (stepf f P) := (bix f).elim fun C h => .of_bounded ((mix f).comp (by fun_prop)) C fun _ => h _
def orb (l : ℕ) (m : ℤ) (k : ℕ) := timesHarmonic (fun r => gw l k (ix r)/r^2) l m
variable (h : R.Facts)
include h
theorem nn0 : 0 < nn ∧ nn ≤ nt ∧ rm 0 = 0 ∧ rm nn = 3.42 ∧ 0 ≤ cw 0 := by have := h.1; unfold rm; /-> this : 0 < nn ∧ nn ≤ nt ∧ md 0 = 0 ∧ md nn = 1 ∧ 0 ≤ cw 0  ⊢ 0 < nn ∧ nn ≤ nt ∧ 3.42 * md 0 = 0 ∧ 3.42 * md nn = 3.42 ∧ 0 ≤ cw 0 -/ grind
theorem rm_le {i j} (a : i ≤ j) (b : j ≤ nt) : rm i ≤ rm j := by
  induction j,a using Nat.le_induction with
  --> b : i ≤ nt  ⊢ rm i ≤ rm i
  | base => rfl
  --> ih : j ≤ nt → rm i ≤ rm j;  b : j + 1 ≤ nt  ⊢ rm i ≤ rm (j + 1)
  | succ j a ih => exact (ih (by omega)).trans (h.2.1 j b).le
theorem rm0 {j} (b : j ≤ nt) : 0 ≤ rm j := (nn0 h).2.2.1 ▸ rm_le h j.zero_le b
theorem rm1 {j} (a : 0 < j) (b : j ≤ nt) : 0 < rm j := ((rm0 h nt.zero_le).trans_lt (h.2.1 0 (by omega))).trans_le (rm_le h a b)
theorem ix_lo {r} (k : 0 < r) : rm (ix r) < r := Nat.findGreatest_spec (P := fun j => rm j < r) (Nat.zero_le _) (by rwa [(nn0 h).2.2.1])
theorem ix_lt {r j} (k : 0 < r) (b : j ≤ nt) : j ≤ ix r ↔ rm j < r := ⟨fun a => (rm_le h a (ix_le r)).trans_lt (ix_lo h k),fun a => Nat.le_findGreatest b a⟩
theorem ix_out {r} (k : 0 < r) : nn ≤ ix r ↔ 3.42 < r := by rw [ix_lt h k (nn0 h).2.1,(nn0 h).2.2.2.1]
theorem kw0 (j) : 0 ≤ kw j := by unfold kw; split_ifs with k; linarith [h.2.2.1 j k]; /-> k : ¬j < nn  ⊢ 0 ≤ 0 -/ rfl
theorem cells (F : ℕ → ℝ → ℝ) {f : ℝ → ℝ} (e : ∀ r > 0, f r = F (ix r) r) (z : ∀ j r, ¬j < nn → F j r = 0) (i : ∀ j < nn, IntervalIntegrable (F j) volume (rm j) (rm (j+1))) :
    ∫ r in Set.Ioi 0, f r = ∑ j ∈ range nn, ∫ r in rm j..rm (j+1), F j r := by
  obtain ⟨a,b,c,d,-⟩ := nn0 h
  --> a : 0 < nn;  b : nn ≤ nt;  c : rm 0 = 0;  d : rm nn = 3.42
  have E (j) (k : j < nn) : Set.EqOn (F j) f (Set.uIoc (rm j) (rm (j+1))) := fun r p => by
    --> j : ℕ;  k : j < nn;  r : ℝ;  p : r ∈ Set.uIoc (rm j) (rm (j + 1))  ⊢ F j r = f r
    rw [Set.uIoc_of_le (h.2.1 j (by omega)).le] at p
    --> p : r ∈ Set.Ioc (rm j) (rm (j + 1))
    have r0 := (rm0 h (by omega)).trans_lt p.1
    --> r0 : 0 < r
    have := (ix_lt h r0 (by omega)).2 p.1; have := (ix_lt h r0 (by omega)).not.2 p.2.not_gt
    --> this✝ : j ≤ ix r;  this : ¬j + 1 ≤ ix r
    rw [e r r0,show ix r = j by omega]
  rw [sum_congr rfl fun j k => intervalIntegral.integral_congr_ae (.of_forall (E j (mem_range.1 k))),intervalIntegral.sum_integral_adjacent_intervals fun j k => (i j k).congr (E j k),c,d,intervalIntegral.integral_of_le (by norm_num)]
  --> ⊢ ∫ (r : ℝ) in Set.Ioi 0, f r = ∫ (x : ℝ) in Set.Ioc 0 3.42, f x ∂volume
  refine setIntegral_eq_of_subset_of_forall_diff_eq_zero measurableSet_Ioi Set.Ioc_subset_Ioi_self fun r p => ?_
  --> r : ℝ;  p : r ∈ Set.Ioi 0 \ Set.Ioc 0 3.42  ⊢ f r = 0
  rw [e r p.1,z _ _ ((ix_out h p.1).2 (not_le.1 fun k => p.2 ⟨p.1,k⟩)).not_gt]
theorem ricc {R : ℝ → ℝ} (t : Test R) {l} (hl : l < 4) : 0 ≤ radialEnergy (fun r => 2*kw (ix r)) (fun r => cw (ix r)/r^2) l R+∑ k ∈ range 2, (∫ r in Set.Ioi 0, r^2*(gw l k (ix r)/r^2*R r))^2 := by
  obtain ⟨n0,n1,-,-,c0⟩ := nn0 h
  --> n0 : 0 < nn;  n1 : nn ≤ nt;  c0 : 0 ≤ cw 0
  have c := t.continuous; have c' := t.1.continuous_deriv (by simp)
  --> c : Continuous R;  c' : Continuous (deriv R)
  let F (j r) := kw j*(r^2*deriv R r^2+l*(l+1)*R r^2)+cw j*R r^2
  have cF (j) : Continuous (F j) := by fun_prop
  let I (k n) := ∑ j ∈ range n, ∫ r in rm j..rm (j+1), gw l k j*R r
  have e (k) : ∫ r in Set.Ioi 0, r^2*(gw l k (ix r)/r^2*R r) = I k nn := cells h (fun j r => gw l k j*R r) (fun r _ => by field_simp) (fun j r k => by simp [gw,k]) fun _ _ => Continuous.intervalIntegrable (by fun_prop) _ _
  rw [radialEnergy,cells h F (fun r _ => by simp only [F]; field_simp) (fun j r k => by simp [F,kw,cw,k]) fun _ _ => (cF _).intervalIntegrable _ _]
  --> ⊢ 0 ≤ (∑ j ∈ range nn, ∫ (r : ℝ) in rm j..rm (j + 1), F j r) + …
  let Z (j a : ℕ) := if a = 0 then R (rm j) else I (a-1) j
  have H (n) (p : 1 ≤ n) (q : n ≤ nn) : 0 ≤ (∑ j ∈ range n, ∫ r in rm j..rm (j+1), F j r)+∑ a ∈ range 3, ∑ b ∈ range 3, Z n a*Pm l n a b*Z n b := by
    induction n,p using Nat.le_induction with
    | base =>
      --> q : 1 ≤ nn  ⊢ 0 ≤ (∑ j ∈ range 1, …) + ∑ a ∈ range 3, ∑ b ∈ range 3, Z 1 a * Pm l 1 a b * Z 1 b
      apply add_nonneg
      --> ⊢ 0 ≤ ∑ j ∈ range 1, ∫ (r : ℝ) in rm j..rm (j + 1), F j r
      · rw [sum_range_one]; /-> ⊢ 0 ≤ ∫ (r : ℝ) in rm 0..rm (0 + 1), F 0 r -/ exact intervalIntegral.integral_nonneg (h.2.1 0 (by omega)).le fun r _ => by have := kw0 h 0; /-> r : ℝ;  x✝ : r ∈ Set.Icc (rm 0) (rm (0 + 1));  this : 0 ≤ kw 0  ⊢ 0 ≤ F 0 r -/ positivity
      · simp [Z,I,gw,sum_range_succ]; /-> ⊢ 0 ≤ R (rm 1) * Pm l 1 0 0 * R (rm 1) -/ nlinarith [h.2.2.2.2.1 l hl,sq_nonneg (R (rm 1))]
    | succ j p ih =>
      --> j : ℕ;  p : 1 ≤ j
      --> ih : j ≤ nn → 0 ≤ (∑ j ∈ range j, ∫ (r : ℝ) in rm j..rm (j + 1), F j r) + ∑ a ∈ range 3, ∑ b ∈ range 3, Z j a * Pm l j a b * Z j b
      --> q : j + 1 ≤ nn
      --> ⊢ 0 ≤ (∑ j ∈ range (j + 1), …) + ∑ a ∈ range 3, ∑ b ∈ range 3, Z (j + 1) a * Pm l (j + 1) a b * Z (j + 1) b
      have lt := h.2.1 j (by omega); have d0 := sub_pos.2 lt
      --> lt : rm j < rm (j + 1);  d0 : 0 < rm (j + 1) - rm j
      let z (a : ℕ) (r : ℝ) := if a = 0 then R r else I (a-1) j+∫ s in rm j..r, gw l (a-1) j*R s
      let z' (a : ℕ) (r : ℝ) := if a = 0 then deriv R r else gw l (a-1) j*R r
      have dz (a r) : HasDerivAt (z a) (z' a r) r := by
        by_cases k : a = 0 <;> simp only [z,z',k,if_true,if_false]
        --> k : a = 0  ⊢ HasDerivAt (fun r => R r) (deriv R r) r
        · exact t.differentiableAt.hasDerivAt
        --> k : ¬a = 0
        --> ⊢ HasDerivAt (fun r => I (a - 1) j + ∫ (s : ℝ) in rm j..r, gw l (a - 1) j * R s) (gw l (a - 1) j * R r) r
        · exact ((continuous_const.mul c).integral_hasStrictDerivAt _ r).hasDerivAt.const_add _
      have D (r) := ((cF j).integral_hasStrictDerivAt (rm j) r).hasDerivAt.fun_add (HasDerivAt.fun_sum (u := range 3) fun a _ => HasDerivAt.fun_sum (u := range 3) fun b _ => ((dz a r).fun_mul (((((hasDerivAt_id' r).sub_const (rm j)).div_const (rm (j+1)-rm j)).mul_const (Pm l (j+1) a b-Pm l j a b)).const_add (Pm l j a b))).fun_mul (dz b r))
      obtain ⟨r,hr,E⟩ := exists_hasDerivAt_eq_slope _ _ lt (fun r _ => (D r).continuousAt.continuousWithinAt) fun r _ => D r
      --> r : ℝ;  hr : r ∈ Set.Ioo (rm j) (rm (j + 1))
      have P (e he) := h.2.2.2.1 (j-1) (by omega) l hl e he fun a => if a = 3 then deriv R r else z a r
      --> P : ∀ e < 2, 0 ≤ ∑ i ∈ range 4, ∑ j_1 ∈ range 4, (if i = 3 then deriv R r else z i r) * (fun a b => Mx l (j - 1 + 1) (j - 1 + 1 + e) a b) i j_1 * if j_1 = 3 then deriv R r else z j_1 r
      rw [Nat.sub_add_cancel p] at P
      --> P : ∀ e < 2, 0 ≤ ∑ i ∈ range 4, ∑ j_1 ∈ range 4, … * (fun a b => Mx l j (j + e) a b) i j_1 * …
      have t0 : 0 ≤ (r-rm j)/(rm (j+1)-rm j) := div_nonneg (by linarith [hr.1]) d0.le
      have t1 : 0 ≤ 1-(r-rm j)/(rm (j+1)-rm j) := sub_nonneg.2 ((div_le_one d0).2 (by linarith [hr.2]))
      have G := add_nonneg (add_nonneg (mul_nonneg t1 (P 0 (by simp))) (mul_nonneg t0 (P 1 (by simp)))) (mul_nonneg (mul_nonneg (kw0 h j) (sub_nonneg.2 (pow_le_pow_left₀ (rm0 h (by omega)) hr.1.le 2))) (sq_nonneg (deriv R r)))
      have K := G.trans_eq (Eq.trans (by
        have : z 0 r = R r := rfl
        generalize (r-rm j)/(rm (j+1)-rm j) = w
        --> w : ℝ  ⊢ (long)
        simp [sum_range_succ,Mx,z',F,this]; ring) E)
      rw [le_div_iff₀ d0,div_self d0.ne'] at K
      --> K : 0 * (rm (j + 1) - rm j) ≤ (∫ (x : ℝ) in rm j..rm (j + 1), F j x) + ∑ i ∈ range 3, ∑ i_1 ∈ range 3, z i (rm (j + 1)) * (Pm l j i i_1 + 1 * (Pm l (j + 1) i i_1 - Pm l j i i_1)) * z i_1 (rm (j + 1)) - ((∫ (x : ℝ) in rm j..rm j, F j x) + ∑ i ∈ range 3, ∑ i_1 ∈ range 3, z i (rm j) * (Pm l j i i_1 + (rm j - rm j) / (rm (j + 1) - rm j) * (Pm l (j + 1) i i_1 - Pm l j i i_1)) * z i_1 (rm j))
      have z0 (a) : z a (rm j) = Z j a := by simp [z,Z]
      have z1 (a) : z a (rm (j+1)) = Z (j+1) a := by simp only [z,Z,I,sum_range_succ]
      simp only [z0,z1,sub_self,zero_div,zero_mul,add_zero,one_mul,add_sub_cancel,intervalIntegral.integral_same] at K
      --> K : 0 ≤ … + ∑ x ∈ range 3, ∑ x_1 ∈ range 3, Z (j + 1) x * Pm l (j + 1) x x_1 * Z (j + 1) x_1 - (0 + ∑ x ∈ range 3, ∑ x_1 ∈ range 3, Z j x * Pm l j x x_1 * Z j x_1)
      rw [sum_range_succ]; /-> ⊢ 0 ≤ ((∑ x ∈ range j, ∫ (r : ℝ) in rm x..rm (x + 1), F x r) + …) + … -/ linarith [ih (by omega)]
  have a := H nn n0 le_rfl; have b := h.2.2.2.2.2.1 l hl (Z nn)
  --> a : 0 ≤ (∑ j ∈ range nn, ∫ (r : ℝ) in rm j..rm (j + 1), F j r) + ∑ a ∈ range 3, ∑ b ∈ range 3, Z nn a * Pm l nn a b * Z nn b
  simp only [e]; simp [sum_range_succ,Z] at a b ⊢; linarith
theorem orb_rapid (l m k) : Rapid (orb l m k) := by
  have sh : Continuous (solidHarmonic l m) := Tempered.continuous (by fun_prop)
  obtain ⟨C,hC⟩ := (isCompact_closedBall (0:Space) 1).exists_bound_of_continuousOn sh.continuousOn
  --> C : ℝ;  hC : ∀ x ∈ Metric.closedBall 0 1, ‖solidHarmonic l m x‖ ≤ C
  obtain ⟨D,hD⟩ := bix (gw l k)
  --> D : ℝ;  hD : ∀ (r : ℝ), |gw l k (ix r)| ≤ D
  have D0 := (abs_nonneg _).trans (hD 0); have n := nn0 h
  --> D0 : 0 ≤ D;  n : 0 < nn ∧ nn ≤ nt ∧ rm 0 = 0 ∧ rm nn = 3.42 ∧ 0 ≤ cw 0
  have r1 := rm1 h one_pos (by omega)
  --> r1 : 0 < rm 1
  refine ⟨(((mix (gw l k)).comp measurable_norm).div (measurable_norm.pow_const 2)).mul (sh.measurable.comp (f := fun x : Space => ‖x‖⁻¹•x) (by fun_prop)),fun n => ⟨max 0 ((1+3.42)^n*(D/rm 1^2*C)),fun x => ?_⟩⟩
  --> n : ℕ;  x : Space  ⊢ (1 + ‖x‖) ^ n * |orb l m k x| ≤ max 0 ((1 + 3.42) ^ n * (D / rm 1 ^ 2 * C))
  by_cases x0 : x = 0; /-> x0 : x = 0 -/ simp [orb,timesHarmonic,x0]
  --> x0 : ¬x = 0
  by_cases g : gw l k (ix ‖x‖) = 0; /-> g : gw l k (ix ‖x‖) = 0 -/ simp [orb,timesHarmonic,g]
  --> g : ¬gw l k (ix ‖x‖) = 0
  have r0 := norm_pos_iff.2 x0
  --> r0 : 0 < ‖x‖
  have : 0 < ix ‖x‖ ∧ ix ‖x‖ < nn := by unfold gw at g; /-> g : ¬(if 0 < ix ‖x‖ ∧ ix ‖x‖ < nn ∧ l < 3 then gd l (ix ‖x‖) k else 0) = 0 -/ grind
  have a := (ix_lt h r0 (j := 1) (by omega)).1 this.1; have b := not_lt.1 ((ix_out h r0).not.1 this.2.not_ge)
  --> a : rm 1 < ‖x‖;  b : ‖x‖ ≤ 3.42
  apply le_max_of_le_right; simp only [orb,timesHarmonic,abs_mul,abs_div,abs_pow,abs_norm]; gcongr
  --> ⊢ |gw l k (ix ‖x‖)| ≤ D
  · exact hD _
  --> ⊢ |solidHarmonic l m (‖x‖⁻¹ • x)| ≤ C
  · exact hC _ (by simp [norm_smul,x0])
theorem orb_sq (l : ℕ) (m k) (hm : m ∈ Icc (-l:ℤ) l) : ∫ x, orb l m k x^2 = fcost l k := by
  have r := orb_rapid h l m k; have n := nn0 h
  --> r : Rapid (orb l m k);  n : 0 < nn ∧ nn ≤ nt ∧ rm 0 = 0 ∧ rm nn = 3.42 ∧ 0 ≤ cw 0
  simp only [sq (orb _ _ _ _)]
  --> ⊢ ∫ (x : Space), orb l m k x * orb l m k x = fcost l k
  refine (integral_timesHarmonic_mul_timesHarmonic hm hm (r.mul_slow r.slow).integrable).trans ?_
  --> ⊢ (if l = l ∧ m = m then ∫ (r : ℝ) in Set.Ioi 0, r ^ 2 * (gw l k (ix r) / r ^ 2 * (gw l k (ix r) / r ^ 2)) else 0) = fcost l k
  have N {j} (a : j < nn) (b : 0 < j) : (0:ℝ) ∉ Set.uIcc (rm j) (rm (j+1)) := Set.notMem_uIcc_of_lt (rm1 h b (by omega)) (rm1 h (by omega) (by omega))
  rw [if_pos ⟨rfl,rfl⟩,cells h (fun j r => gw l k j^2*r^(-2:ℤ)) (fun r _ => by simp only [zpow_neg,zpow_ofNat]; field_simp) (fun j r k => by simp [gw,k])]
  --> ⊢ ∑ j ∈ range nn, ∫ (r : ℝ) in rm j..rm (j + 1), gw l k j ^ 2 * r ^ (-2) = fcost l k
  · refine sum_congr rfl fun j a => ?_
    --> j : ℕ;  a : j ∈ range nn  ⊢ … = if 0 < j then gw l k j ^ 2 * (1 / rm j - 1 / rm (j + 1)) else 0
    by_cases b : 0 < j
    --> b : 0 < j
    · rw [if_pos b,intervalIntegral.integral_const_mul,integral_zpow (.inr ⟨by simp,N (mem_range.1 a) b⟩)]; congr 1; norm_num; /-> ⊢ ((rm (j + 1))⁻¹ - (rm j)⁻¹) / -1 = (rm j)⁻¹ - (rm (j + 1))⁻¹ -/ ring
    --> b : ¬0 < j
    · simp [gw,b]
  --> ⊢ ∀ j < nn, IntervalIntegrable (fun r => gw l k j ^ 2 * r ^ (-2)) volume (rm j) (rm (j + 1))
  · intro j a
    --> j : ℕ;  a : j < nn
    by_cases b : 0 < j
    --> b : 0 < j
    · exact (intervalIntegral.intervalIntegrable_zpow (.inr (N a b))).const_mul _
    --> b : ¬0 < j
    · simp [gw,b]
theorem rad3 {u : Space → ℝ} (t : Test u) (P) : 0 ≤ (∫ y, stepf kw P y*gradSq u y+stepf cw P y/‖y-P‖^2*u y^2)+∑ l ∈ range 3, ∑ m ∈ Icc (-l:ℤ) l, ∑ k ∈ range 2, (∫ y, orb l m k (y-P)*u y)^2 := by
  have li (f : ℕ → ℝ) : LocallyIntegrable fun r => f (ix r) := (bix f).elim fun C k => (memLp_top_of_bound (mix f).aestronglyMeasurable C (.of_forall k)).locallyIntegrable le_top
  have a := sum_radialEnergy_le (w := fun r => 2*kw (ix r)) (v := fun r => cw (ix r)/r^2) P 3 t (fun r _ => by linarith [kw0 h (ix r)]) (li (2*kw ·)) ((li cw).congr ((volume.ae_ne 0).mono fun r k => by field_simp)) (mix (2*kw ·)) ((mix _).div (by fun_prop)) fun R t => by simpa [gw] using ricc h t (l := 3) (by simp)
  --> a : ∑ l ∈ range 3, ∑ m ∈ Icc (-↑l) ↑l, radialEnergy (fun r => 2 * kw (ix r)) (fun r => cw (ix r) / r ^ 2) l (partialWave P l m u) ≤ ∫ (x : Space), 2 * kw (ix ‖x - P‖) * (gradSq u x / 2) + cw (ix ‖x - P‖) / ‖x - P‖ ^ 2 * u x ^ 2
  simp only [show ∀ a b : ℝ, 2*a*(b/2) = a*b from fun _ _ => by ring] at a
  --> a : … ≤ ∫ (x : Space), kw (ix ‖x - P‖) * gradSq u x + …
  unfold stepf; grw [← a]; simp only [← sum_add_distrib]
  --> ⊢ 0 ≤ ∑ x ∈ range 3, ∑ x_1 ∈ Icc (-↑x) ↑x, (radialEnergy (fun r => 2 * kw (ix r)) (fun r => cw (ix r) / r ^ 2) x (partialWave P x x_1 u) + ∑ k ∈ range 2, (∫ (y : Space), orb x x_1 k (y - P) * u y) ^ 2)
  refine sum_nonneg fun l hl => sum_nonneg fun m _ => ?_
  --> l : ℕ;  hl : l ∈ range 3;  m : ℤ;  x✝ : m ∈ Icc (-↑l) ↑l
  --> ⊢ 0 ≤ radialEnergy (fun r => 2 * kw (ix r)) (fun r => cw (ix r) / r ^ 2) l (partialWave P l m u) + ∑ k ∈ range 2, (∫ (y : Space), orb l m k (y - P) * u y) ^ 2
  have e (k) := integral_timesHarmonic_mul P (f := u) (l := l) (m := m) (R := fun r => gw l k (ix r)/r^2) (by
    --> k : ℕ
    --> ⊢ Integrable (fun x => timesHarmonic (fun r => gw l k (ix r) / r ^ 2) l m (x - P) * u x) volume
    have a : Rapid fun y => orb l m k (y-P) := (orb_rapid h l m k).comp (by fun_prop)
    exact (t.rapid.slow_mul a.slow).integrable)
  --> e : ∀ (k : ℕ), ∫ (x : Space), timesHarmonic (fun r => gw l k (ix r) / r ^ 2) l m (x - P) * u x = ∫ (r : ℝ) in Set.Ioi 0, r ^ 2 * (gw l k (ix r) / r ^ 2 * partialWave P l m u r)
  simp only [orb,e]; /-> ⊢ 0 ≤ … + ∑ x ∈ range 2, (∫ (r : ℝ) in Set.Ioi 0, r ^ 2 * (gw l x (ix r) / r ^ 2 * partialWave P l m u r)) ^ 2 -/ exact ricc h (test_partialWave t P l m) (by simp at hl; /-> hl : l < 3  ⊢ l < 4 -/ omega)

end QM
end
end

-- Module O
def O.Facts : Prop :=
  (∀ «j» : ℕ, «j» < (Numerics.«nn») → (∀ «i» : ℕ, «i» < (24 : ℕ) → ((0 : ℝ) ≤ (Numerics.«tcheck» (Numerics.«sm» «j» «i») (Numerics.«sm» «j» («i» + (1 : ℕ))) (Numerics.«Kd» «j») (Numerics.«Ad» «j») (Numerics.«Nd» «j»))))) ∧
  (∀ «j» : ℕ, «j» < (Numerics.«nn») → ((Numerics.«cd» … (the rest restates the numerics in Lean)
section
noncomputable section
namespace QM
open Filter Topology Finset
set_option maxHeartbeats 2000000

open Numerics
structure Ok : Prop where
  t : T.Facts
  r : R.Facts
  o : O.Facts
def Fb (b : ℝ) := FF th P0 b
@[fun_prop] theorem sFb (b) : Sm (Fb b) := sFF sth _ _
def xi (b : ℝ) (y : Space) (k : Fin 3) := gr (Fb b) k y
def ons (y : Space) := zz (ix ‖y-P0‖)*((∑ a ∈ range 7, qs a*softCoulomb (1/√(wd (ix ‖y-P0‖)+vs a)) ‖y-P0‖)-zz (ix ‖y-P0‖)*softCoulomb (1/√(wd (ix ‖y-P0‖)+wd (ix ‖y-P0‖))) 0/2)
theorem sofe (m r) : sof m r = softCoulomb m r := (softCoulomb_eq_boys m r).symm
theorem soft_anti {m a b : ℝ} (m0 : 0 ≤ m) (a0 : 0 ≤ a) (h : a ≤ b) : softCoulomb m b ≤ softCoulomb m a :=
  mul_le_mul_of_nonneg_left (intervalIntegral.integral_mono m0 (Continuous.intervalIntegrable (by fun_prop) _ _) (Continuous.intervalIntegrable (by fun_prop) _ _) fun t => by simp only [neg_mul]; gcongr) (by positivity)
theorem btw (q : ℝ) {a b c : ℝ} (h : a ≤ b) (k : b ≤ c) : min (q*a) (q*c) ≤ q*b ∧ q*b ≤ max (q*a) (q*c) := by
  rcases le_total 0 q with p|p
  · exact ⟨min_le_of_left_le (by nlinarith),le_max_of_le_right (by nlinarith)⟩
  · exact ⟨min_le_of_right_le (by nlinarith),le_max_of_le_left (by nlinarith)⟩
theorem zz0 (j) : 0 ≤ zz j := by unfold zz; /-> ⊢ 0 ≤ if j < nn then 1 else 0.954 -/ positivity
theorem et_lip (e) (x y : Space) : -2.25*ss y x ≤ ∑ p, dy y x fun k => et cu e (PP p) k x-et cu e (PP p) k y := by
  have := cmpd (fun t => (hasDerivAt_id' t).const_mul (-2.25*ss y x)) (fun t => HasDerivAt.fun_sum (u := univ) fun p _ => HasDerivAt.fun_sum (u := univ) fun k _ => (line_der (set' scu e (PP p) k) y (x-y) t).mul_const (yc y k x)) zero_le_one fun t _ _ => by
    --> t : ℝ;  x✝¹ : 0 ≤ t;  x✝ : t ≤ 1
    --> ⊢ -2.25 * ss y x * 1 ≤ ∑ i, ∑ i_1, pd (x - y) (et cu e (PP i) i_1) (y + t • (x - y)) * yc y i_1 x
    generalize y+t•(x-y) = z
    --> z : Space  ⊢ -2.25 * ss y x * 1 ≤ ∑ i, ∑ i_1, pd (x - y) (et cu e (PP i) i_1) z * yc y i_1 x
    refine le_trans ?_ (sum_le_sum fun p _ => (et_mono e (PP p) z (yc y · x)).trans_eq ?_)
    --> ⊢ -2.25 * ss y x * 1 ≤ ∑ i, -2.25 * bu ‖z - PP i‖ * n2 fun x_1 => yc y x_1 x
    · rw [← sum_mul,← mul_sum]; change _ ≤ _*SB z*ss y x; /-> ⊢ -2.25 * ss y x * 1 ≤ -2.25 * SB z * ss y x -/ nlinarith [(geo z).2.1,ss0 y x]
    --> p : Fin 8;  x✝ : p ∈ univ
    --> ⊢ ∑ k, ∑ l, pd (unit k) (et cu e (PP p) l) z * yc y k x * yc y l x = ∑ i, pd (x - y) (et cu e (PP p) i) z * yc y i x
    · simp only [pd_exp3 _ (x-y),Fin.sum_univ_three,yc,PiLp.sub_apply]; ring
  --> this : -2.25 * ss y x * 1 - -2.25 * ss y x * 0 ≤ ∑ i, ∑ i_1, et cu e (PP i) i_1 (y + 1 • (x - y)) * yc y i_1 x - ∑ i, ∑ i_1, et cu e (PP i) i_1 (y + 0 • (x - y)) * yc y i_1 x
  simp only [one_smul,zero_smul,add_zero,add_sub_cancel,mul_one,mul_zero,sub_zero,← sum_sub_distrib,← sub_mul] at this
  --> this : -2.25 * ss y x ≤ ∑ x_1, ∑ x_2, (et cu e (PP x_1) x_2 x - et cu e (PP x_1) x_2 y) * yc y x_2 x
  simpa only [dy,Fin.sum_univ_three] using this
def Om (e : Ep) (y Q : Space) := hs (vv e) (y-Q) (xi 0 y)+hs (vv e) (y-Q) (xi b1 y)
theorem Om_eq (e y Q) : Om e y Q = -V1 e Q y*pmm th P0 y+V2 e Q y*(pkd th P0 y*dy Q y (yc P0 · y)^2+3.24*rd th P0 0 y^2*yc Q 0 y^2) := by
  rw [← mm_eq sth,← dy_eq sth,Om,hvv,hvv]; unfold xi Fb; /-> ⊢ (-V1 e Q y * n2 fun k => gr (FF th P0 0) k y) + V2 e Q y * (dy Q y fun k => gr (FF th P0 0) k y) ^ 2 + ((-V1 e Q y * n2 fun k => gr (FF th P0 b1) k y) + V2 e Q y * (dy Q y fun k => gr (FF th P0 b1) k y) ^ 2) = -V1 e Q y * ((n2 fun x => gr (FF th P0 0) x y) + n2 fun x => gr (FF th P0 b1) x y) + V2 e Q y * ((dy Q y fun x => gr (FF th P0 0) x y) ^ 2 + (dy Q y fun x => gr (FF th P0 b1) x y) ^ 2) -/ ring
theorem pkd0 (y) : 0 ≤ pkd th P0 y := by unfold pkd; /-> ⊢ 0 ≤ 4 * rd th P0 1 y ^ 2 -/ positivity
theorem pmm0 (y) : 0 ≤ pmm th P0 y := by have := ss0 P0 y; unfold pmm; /-> this : 0 ≤ ss P0 y  ⊢ 0 ≤ 4 * ss P0 y * rd th P0 1 y ^ 2 + 81 * rd th P0 0 y ^ 2 / 25 -/ positivity
def wt (y : Space) := stepf kw P0 y+0.004+∑ p, 53.3*bu ‖y-PP p‖
def vt (y : Space) := stepf cw P0 y/‖y-P0‖^2-0.001*(1/‖y-P0‖^2)-∑ p, Vp ‖y-PP p‖
def On (e : Ep) (y Q : Space) := 184.2*(1/‖y-Q‖)-Om e y Q-3.24*∑ p, fo e y Q (et cu e (PP p) · y)
variable (h : Ok) {y : Space}
include h
theorem tb_in {j} (k : j < nn) (a : rm j ≤ ‖y-P0‖) (b : ‖y-P0‖ ≤ rm (j+1)) : TB y (Kd j) (Ad j) (Nd j) := by
  have := rm0 h.r (k.le.trans (nn0 h.r).2.1)
  --> this : 0 ≤ rm j
  have H (n) (p : 1 ≤ n) (q : n ≤ 24) (l : ss P0 y ≤ sm j n) : TB y (Kd j) (Ad j) (Nd j) := by
    induction n,p using Nat.le_induction with
    --> q : 1 ≤ 24;  l : ss P0 y ≤ sm j 1
    | base => exact th_in h.t (by simp [sm,ss_eq]; gcongr) l (h.o.1 j k 0 (by simp))
    --> ih : n ≤ 24 → ss P0 y ≤ sm j n → TB y (Kd j) (Ad j) (Nd j);  q : n + 1 ≤ 24
    --> l : ss P0 y ≤ sm j (n + 1)
    | succ n p ih => exact (le_total _ _).elim (ih (by omega)) fun u => th_in h.t u l (h.o.1 j k n q)
  exact H 24 (by simp) le_rfl (by simp [sm,ss_eq]; /-> ⊢ ‖y - P0‖ ^ 2 ≤ rm (j + 1) ^ 2 -/ gcongr)
theorem tb_out (k : 3.42 ≤ ‖y-P0‖) : TB y 10.4976 2059.24 3.24 := by
  norm_num [TB,pkk,pka,pkb,pkc,pkd,pu0,pu1,pna,pmm,th_out h.t k]
theorem tb_all (y) : pkk th P0 y ≤ 11.5 ∧ pmm th P0 y ≤ 3.3 := by
  have H {j} (k a b) := (tb_in h (y := y) (j := j) k a b).imp (·.trans (h.r.2.2.1 j k)) (·.2.2)
  --> H : ∀ {j : ℕ}, j < nn → rm j ≤ ‖y - P0‖ → ‖y - P0‖ ≤ rm (j + 1) → pkk th P0 y ≤ 11.5 ∧ pmm th P0 y ≤ 3.3
  obtain ⟨a,b,c,-⟩ := nn0 h.r
  --> a : 0 < nn;  b : nn ≤ nt;  c : rm 0 = 0
  rcases (norm_nonneg (y-P0)).eq_or_lt with r|r
  --> r : 0 = ‖y - P0‖
  · exact H a (by linarith) (r ▸ rm0 h.r (by omega))
  --> r : 0 < ‖y - P0‖
  rcases lt_or_ge (ix ‖y-P0‖) nn with k|k
  --> k : ix ‖y - P0‖ < nn
  · exact H k (ix_lo h.r r).le (ix_hi (by omega))
  --> k : nn ≤ ix ‖y - P0‖
  · exact (tb_out h ((ix_out h.r r).1 k).le).imp (·.trans (by norm_num)) (·.2.2)
theorem xi_lip (x y) : n2 (fun k => xi 0 x k-xi 0 y k)+n2 (fun k => xi b1 x k-xi b1 y k) ≤ 11.5*ss y x := by
  have D (b t) := HasDerivAt.fun_sum (u := univ) fun k _ => (line_der (sgr (sFb b) k) y (x-y) t).const_mul (2*(xi b x k-xi b y k))
  --> D : ∀ (b t : ℝ), HasDerivAt (fun y_1 => ∑ i, 2 * (xi b x i - xi b y i) * gr (Fb b) i (y + y_1 • (x - y))) (∑ i, 2 * (xi b x i - xi b y i) * pd (x - y) (gr (Fb b) i) (y + t • (x - y))) t
  have H (b z) (a : Fin 3 → ℝ) : ∑ k, 2*a k*pd (x-y) (gr (Fb b) k) z ≤ n2 a+SS (FF th P0 b) z (yc y · x) := by
    refine (sum_le_sum fun k _ => two_mul_le_add_sq _ _).trans_eq ?_
    --> ⊢ ∑ i, (a i ^ 2 + pd (x - y) (gr (Fb b) i) z ^ 2) = n2 a + SS (FF th P0 b) z fun x_1 => yc y x_1 x
    simp only [pd_exp3 _ (x-y),Fin.sum_univ_three,yc,PiLp.sub_apply,SS,n2,gr_eq,Fb,pdsym (sFF sth P0 b)]; ring
  have := cmpd (fun t => (D 0 t).fun_add (D b1 t)) (fun t => (hasDerivAt_id' t).const_mul (n2 (fun k => xi 0 x k-xi 0 y k)+n2 (fun k => xi b1 x k-xi b1 y k)+11.5*ss y x)) zero_le_one fun t _ _ => by
    --> t : ℝ;  x✝¹ : 0 ≤ t;  x✝ : t ≤ 1
    --> ⊢ ∑ i, 2 * (xi 0 x i - xi 0 y i) * pd (x - y) (gr (Fb 0) i) (y + t • (x - y)) + ∑ i, 2 * (xi b1 x i - xi b1 y i) * pd (x - y) (gr (Fb b1) i) (y + t • (x - y)) ≤ (… + 11.5 * ss y x) * 1
    generalize y+t•(x-y) = z
    --> z : Space
    --> ⊢ ∑ i, 2 * (xi 0 x i - xi 0 y i) * pd (x - y) (gr (Fb 0) i) z + ∑ i, 2 * (xi b1 x i - xi b1 y i) * pd (x - y) (gr (Fb b1) i) z ≤ …
    have : _ ≤ 11.5*ss y x := (SS_le sth (yc y · x)).trans (mul_le_mul_of_nonneg_right (tb_all h z).1 (n20 _))
    --> this : ((SS (FF th P0 0) z fun x_1 => yc y x_1 x) + SS (FF th P0 b1) z fun x_1 => yc y x_1 x) ≤ 11.5 * ss y x
    linarith [H 0 z fun k => xi 0 x k-xi 0 y k,H b1 z fun k => xi b1 x k-xi b1 y k]
  simp only [one_smul,zero_smul,add_zero,add_sub_cancel,Fin.sum_univ_three,n2,xi] at this ⊢; /-> ⊢ (gr (Fb 0) 0 x - gr (Fb 0) 0 y) ^ 2 + (gr (Fb 0) 1 x - gr (Fb 0) 1 y) ^ 2 + (gr (Fb 0) 2 x - gr (Fb 0) 2 y) ^ 2 + ((gr (Fb b1) 0 x - gr (Fb b1) 0 y) ^ 2 + (gr (Fb b1) 1 x - gr (Fb b1) 1 y) ^ 2 + (gr (Fb b1) 2 x - gr (Fb b1) 2 y) ^ 2) ≤ 11.5 * ss y x -/ linarith
theorem pairb (e) {x y : Space} (r0 : 0 < ‖x-y‖) (x0 : 0 < ‖x-P0‖) (y0 : 0 < ‖y-P0‖) :
    161.2*(zz (ix ‖x-P0‖)*zz (ix ‖y-P0‖)*(1/‖x-y‖)) ≤ 184.2*(1/‖x-y‖)-hs (vv e) (x-y) (fun k => xi 0 x k-xi 0 y k)-hs (vv e) (x-y) (fun k => xi b1 x k-xi b1 y k)-3.24*∑ p, fo e x y fun k => et cu e (PP p) k x-et cu e (PP p) k y := by
  obtain ⟨a,b,c,d,-⟩ := Vb e y x r0
  --> a : 0 ≤ V1 e y x;  b : 0 ≤ V2 e y x;  c : V1 e y x ≤ 1 / ‖x - y‖ ^ 3
  --> d : V2 e y x * ss y x - V1 e y x ≤ 2 / ‖x - y‖ ^ 3
  have H (v) : hs (vv e) (x-y) v ≤ 2/‖x-y‖^3*n2 v := by have := n20 v; grw [hvv,dy_le,← d]; /-> this : 0 ≤ n2 v  ⊢ -V1 e y x * n2 v + V2 e y x * (n2 v * ss y x) ≤ (V2 e y x * ss y x - V1 e y x) * n2 v -/ linarith
  have E : ss y x/‖x-y‖^3 = 1/‖x-y‖ := by rw [ss_eq]; /-> ⊢ ‖x - y‖ ^ 2 / ‖x - y‖ ^ 3 = 1 / ‖x - y‖ -/ field_simp
  have A : hs (vv e) (x-y) (fun k => xi 0 x k-xi 0 y k)+hs (vv e) (x-y) (fun k => xi b1 x k-xi b1 y k) ≤ 23*(1/‖x-y‖) := by
    grw [H,H,← mul_add,xi_lip h,← E]; apply le_of_eq; /-> ⊢ 2 / ‖x - y‖ ^ 3 * (11.5 * ss y x) = 23 * (ss y x / ‖x - y‖ ^ 3) -/ ring
  have F (v) : fo e x y v = -(V1 e y x*dy y x v) := by simp only [fo,pvv,dy,Fin.sum_univ_three]; /-> ⊢ v 0 * (-V1 e y x * yc y 0 x) + v 1 * (-V1 e y x * yc y 1 x) + v 2 * (-V1 e y x * yc y 2 x) = -(V1 e y x * (v 0 * yc y 0 x + v 1 * yc y 1 x + v 2 * yc y 2 x)) -/ ring
  by_cases k : ix ‖x-P0‖ < nn ∧ ix ‖y-P0‖ < nn
  --> k : ix ‖x - P0‖ < nn ∧ ix ‖y - P0‖ < nn
  · have Z {x} (x0 : 0 < ‖x-P0‖) (k : ix ‖x-P0‖ < nn) (p) : rd cu (PP p) 0 x = 0 := cu_out (by linarith [dP1 p x,not_lt.1 ((ix_out h.r x0).not.1 k.not_ge)])
    simp only [zz,k,if_true,fo,et,Z x0 k.1,Z y0 k.2,zero_mul,sub_self,sum_const_zero]; /-> ⊢ 161.2 * (1 * 1 * (1 / ‖x - y‖)) ≤ … - 3.24 * 0 -/ linarith
  --> k : ¬(ix ‖x - P0‖ < nn ∧ ix ‖y - P0‖ < nn)
  have z : zz (ix ‖x-P0‖)*zz (ix ‖y-P0‖) ≤ 0.954 := by unfold zz; /-> ⊢ ((if ix ‖x - P0‖ < nn then 1 else 0.954) * if ix ‖y - P0‖ < nn then 1 else 0.954) ≤ 0.954 -/ split_ifs <;> first | tauto | norm_num
  simp only [F,sum_neg_distrib,← mul_sum]; grw [z]
  --> ⊢ 161.2 * (0.954 * (1 / ‖x - y‖)) ≤ … - 3.24 * -(V1 e y x * ∑ i, dy y x fun k => et cu e (PP i) k x - et cu e (PP i) k y)
  have : V1 e y x*ss y x ≤ 1/‖x-y‖ := (mul_le_mul_of_nonneg_right c (ss0 _ _)).trans_eq (by rw [← E]; /-> ⊢ 1 / ‖x - y‖ ^ 3 * ss y x = ss y x / ‖x - y‖ ^ 3 -/ ring)
  linarith [mul_le_mul_of_nonneg_left (et_lip e x y) a,one_div_pos.2 r0]
theorem onl_le (r0 : 0 < ‖y-P0‖) : onl (ix ‖y-P0‖) ≤ ons y := by
  simp only [onl,ons,sofe]; refine mul_le_mul_of_nonneg_left (sub_le_sub_right (sum_le_sum fun a _ => ?_) _) (zz0 _)
  --> a : ℕ;  x✝ : a ∈ range 7
  --> ⊢ min (qs a * softCoulomb (1 / √(wd (ix ‖y - P0‖) + vs a)) (rm (ix ‖y - P0‖))) (qs a * if ix ‖y - P0‖ < nt then softCoulomb (1 / √(wd (ix ‖y - P0‖) + vs a)) (rm (ix ‖y - P0‖ + 1)) else 0) ≤ qs a * softCoulomb (1 / √(wd (ix ‖y - P0‖) + vs a)) ‖y - P0‖
  rw [min_comm]; refine (btw _ ?_ (soft_anti (by positivity) (rm0 h.r (ix_le _)) (ix_lo h.r r0).le)).1
  --> ⊢ (if ix ‖y - P0‖ < nt then … else 0) ≤ …
  split_ifs with k
  --> k : ix ‖y - P0‖ < nt
  --> ⊢ softCoulomb (1 / √(wd (ix ‖y - P0‖) + vs a)) (rm (ix ‖y - P0‖ + 1)) ≤ softCoulomb (1 / √(wd (ix ‖y - P0‖) + vs a)) ‖y - P0‖
  exacts [soft_anti (by positivity) r0.le (ix_hi k),softCoulomb_nonneg (by positivity) _]
theorem onsa (x : Config 18) (d : ∀ i j, i ≠ j → x i ≠ x j) : ∑ i, ons (x i)-onJ/2 ≤ ∑ i, ∑ j ∈ Iio i, zz (ix ‖x i-P0‖)*zz (ix ‖x j-P0‖)*(1/‖x i-x j‖) := by
  have K := ((posKernel_rank_one (Sum.elim (fun y : Space => zz (ix ‖y-P0‖)) fun _ : Fin 7 => 1)).mul (posKernel_cloud_coulomb (Sum.elim id fun _ => P0) (s := Sum.elim (fun y : Space => wd (ix ‖y-P0‖)) fun a : Fin 7 => vs a) (by
    --> ⊢ ∀ (x : Space ⊕ Fin 7), 0 < Sum.elim (fun y => wd (ix ‖y - P0‖)) (fun a => vs ↑a) x
    rintro (y|a); exacts [h.o.2.2.2.1 _ (Nat.lt_succ_of_le (ix_le _)),h.o.2.2.2.2.1 a a.2]))).onsager (fun i => .inl (x i)) univ (fun a : Fin 7 => qs a) .inr
  simp only [Sum.elim_inl,Sum.elim_inr,id,sub_self,norm_zero,mul_one,one_mul] at K
  refine le_trans (le_of_eq ?_) (K.trans (sum_le_sum fun i _ => sum_le_sum fun j k => mul_le_mul_of_nonneg_left (softCoulomb_le _ (norm_sub_pos_iff.2 (d i j (mem_Iio.1 k).ne'))) (mul_nonneg (zz0 _) (zz0 _))))
  --> ⊢ ∑ i, ons (x i) - onJ / 2 = ∑ x_1, (∑ x_2, qs ↑x_2 * (zz (ix ‖x x_1 - P0‖) * softCoulomb (1 / √(wd (ix ‖x x_1 - P0‖) + vs ↑x_2)) ‖x x_1 - P0‖) - zz (ix ‖x x_1 - P0‖) * zz (ix ‖x x_1 - P0‖) * softCoulomb (1 / √(wd (ix ‖x x_1 - P0‖) + wd (ix ‖x x_1 - P0‖))) 0 / 2) - (∑ x, ∑ x_1, qs ↑x * softCoulomb (1 / √(vs ↑x + vs ↑x_1)) 0 * qs ↑x_1) / 2
  simp only [onJ,sofe,sum_range]; congr 1; refine sum_congr rfl fun i _ => ?_
  --> i : Fin 18;  x✝ : i ∈ univ
  --> ⊢ ons (x i) = ∑ x_1, qs ↑x_1 * (zz (ix ‖x i - P0‖) * softCoulomb (1 / √(wd (ix ‖x i - P0‖) + vs ↑x_1)) ‖x i - P0‖) - zz (ix ‖x i - P0‖) * zz (ix ‖x i - P0‖) * softCoulomb (1 / √(wd (ix ‖x i - P0‖) + wd (ix ‖x i - P0‖))) 0 / 2
  simp only [ons,sum_range,Fin.sum_univ_seven]; ring
theorem Om_na (e : Ep) (e1 : e.1 ≤ 1e-8) (r0 : 0 < ‖y-P0‖) : -Om e y P0 ≤ pna th P0 y/‖y-P0‖^3+0.000003*(1/‖y-P0‖^2) := by
  obtain ⟨a,b,c,-,d,-⟩ := Vb e P0 y r0
  --> a : 0 ≤ V1 e P0 y;  b : 0 ≤ V2 e P0 y;  c : V1 e P0 y ≤ 1 / ‖y - P0‖ ^ 3
  --> d : V1 e P0 y - V2 e P0 y * ss P0 y ≤ (-2 + 20 * ee e P0 y) / ‖y - P0‖ ^ 3
  have k0 := pkd0 y; have s0 := ss0 P0 y
  --> k0 : 0 ≤ pkd th P0 y;  s0 : 0 ≤ ss P0 y
  have k1 : pkd th P0 y ≤ 11.5 := le_trans (by unfold pkk; simp only [add_assoc]; exact le_add_of_nonneg_right (by positivity)) (tb_all h y).1
  calc _ ≤ 3.24*rd th P0 0 y^2*V1 e P0 y+pkd th P0 y*ss P0 y*(V1 e P0 y-V2 e P0 y*ss P0 y) := by
        rw [Om_eq]; simp only [pmm,pkd,dy,ss]; linarith [show 0 ≤ V2 e P0 y*rd th P0 0 y^2*yc P0 0 y^2 by positivity]
    _ ≤ pna th P0 y/‖y-P0‖^3+20*pkd th P0 y*1e-8*(1/‖y-P0‖^2) := by
        grw [d,c,ee_le r0,e1]; apply le_of_eq; simp only [pna,pkd,ss_eq]; field_simp; /-> ⊢ (3.24 * rd th P0 0 y ^ 2 + ‖y - P0‖ * 4 * rd th P0 1 y ^ 2 * (-(‖y - P0‖ * 2) + 20 * 1e-8)) * 25 = -(‖y - P0‖ ^ 2 * rd th P0 1 y ^ 2 * 8 * 25) + rd th P0 0 y ^ 2 * 81 + ‖y - P0‖ * 4 * rd th P0 1 y ^ 2 * 20 * 1e-8 * 25 -/ ring
    _ ≤ _ := by gcongr; /-> ⊢ 20 * pkd th P0 y * 1e-8 ≤ 3e-6 -/ linarith
theorem Om_p (e p) (r0 : 0 < ‖y-PP p‖) : -Om e y (PP p)+3.24*(rd cu (PP p) 0 y*(-V1 e (PP p) y+V2 e (PP p) y*yc (PP p) 0 y^2)) ≤ (1.4+8.4*bu ‖y-PP p‖)/‖y-PP p‖ := by
  obtain ⟨a,b,c,-⟩ := Vb e _ y r0
  --> a : 0 ≤ V1 e (PP p) y;  b : 0 ≤ V2 e (PP p) y;  c : V1 e (PP p) y ≤ 1 / ‖y - PP p‖ ^ 3
  rcases le_total (77/50) ‖y-PP p‖ with k|k
  --> k : 77 / 50 ≤ ‖y - PP p‖
  · have := pkd0 y; have m := pmm0 y
    --> this : 0 ≤ pkd th P0 y;  m : 0 ≤ pmm th P0 y
    rw [cu_out k,bu_out k]
    --> ⊢ -Om e y (PP p) + 3.24 * (0 * …) ≤ (1.4 + 8.4 * 0) / ‖y - PP p‖
    calc _ ≤ V1 e (PP p) y*pmm th P0 y := by rw [Om_eq]; simp; /-> ⊢ 0 ≤ V2 e (PP p) y * (pkd th P0 y * (dy (PP p) y fun x => yc P0 x y) ^ 2 + 3.24 * rd th P0 0 y ^ 2 * yc (PP p) 0 y ^ 2) -/ positivity
      _ ≤ _ := by grw [c,(tb_all h y).2]; field_simp; /-> ⊢ 3.3 ≤ ‖y - PP p‖ ^ 2 * (1.4 + 8.4 * 0) -/ nlinarith
  --> k : ‖y - PP p‖ ≤ 77 / 50
  obtain ⟨⟨c0,c1,-⟩,c2,-⟩ := cu_b (PP p) y; dsimp only at c0 c1 c2
  --> c0 : 0 ≤ rd cu (PP p) 0 y;  c1 : rd cu (PP p) 0 y ≤ 1
  --> c2 : 1 - rd cu (PP p) 0 y ≤ 1.69 * ‖y - PP p‖ ^ 2
  have c1 := sub_nonneg.2 c1
  --> c1 : 0 ≤ 1 - rd cu (PP p) 0 y
  calc _ ≤ 3.24*(1-rd cu (PP p) 0 y)*V1 e (PP p) y := by
        simp only [Om_eq,pmm,pkd,th_out h.t (y := y) (by linarith [dP1 p y]),if_true,one_ne_zero,if_false]
        --> ⊢ -(-V1 e (PP p) y * (4 * ss P0 y * 0 ^ 2 + 81 * 1 ^ 2 / 25) + V2 e (PP p) y * (4 * 0 ^ 2 * (dy (PP p) y fun x => yc P0 x y) ^ 2 + 3.24 * 1 ^ 2 * yc (PP p) 0 y ^ 2)) + … ≤ …
        linarith [mul_nonneg c1 (mul_nonneg b (sq_nonneg (yc (PP p) 0 y)))]
    _ ≤ _ := by
        grw [c]; rw [bu_in k]; generalize ‖y-PP p‖ = r at *; field_simp
        --> r : ℝ;  r0 : 0 < r;  c : V1 e (PP p) y ≤ 1 / r ^ 3;  k : r ≤ 77 / 50
        --> c2 : 1 - rd cu (PP p) 0 y ≤ 1.69 * r ^ 2
        --> ⊢ 3.24 * (1 - rd cu (PP p) 0 y) * 77 ≤ r ^ 2 * (1.4 * 77 + 8.4 * (77 - r * 50))
        rcases le_total r 0.78 with l|l
        --> l : r ≤ 0.78
        · nlinarith [mul_le_mul_of_nonneg_left l (sq_nonneg r)]
        --> l : 0.78 ≤ r
        · have := mul_nonneg (sub_nonneg.2 l) (sub_nonneg.2 k); /-> this : 0 ≤ (r - 0.78) * (77 / 50 - r) -/ nlinarith [mul_nonneg this r0.le]
theorem radb (r0 : 0 < ‖y-P0‖) : stepf kw P0 y+0.004+60.59*SB y+3*pkk th P0 y ≤ 92.1 ∧
    stepf cw P0 y/‖y-P0‖^2+mu ≤ 0.0009*(1/‖y-P0‖^2)+(2250*rd th P0 0 y-max (pu0 th P0 y) (pu1 th P0 y))-2026.2*(1/‖y-P0‖)-11*(pna th P0 y/‖y-P0‖^3)+161.2*ons y-(185.6*SI y+454*SB y) := by
  obtain ⟨n0,n1,-,n3,-⟩ := nn0 h.r
  --> n0 : 0 < nn;  n1 : nn ≤ nt;  n3 : rm nn = 3.42
  obtain ⟨g1,g2,g3⟩ := geo y
  --> g1 : SI y ≤ 2.88;  g2 : SB y ≤ 1;  g3 : 185.6 * SI y + 454 * SB y ≤ 2.29 * 185.6 + 454
  have lo := ix_lo h.r r0; have on := onl_le h r0; have le := ix_le ‖y-P0‖; have hi := @ix_hi ‖y-P0‖
  --> lo : rm (ix ‖y - P0‖) < ‖y - P0‖;  on : onl (ix ‖y - P0‖) ≤ ons y;  le : ix ‖y - P0‖ ≤ nt
  --> hi : ix ‖y - P0‖ < nt → ‖y - P0‖ ≤ rm (ix ‖y - P0‖ + 1)
  unfold stepf kw cw; generalize ix ‖y-P0‖ = j at *
  --> j : ℕ;  lo : rm j < ‖y - P0‖;  on : onl j ≤ ons y;  le : j ≤ nt;  hi : j < nt → ‖y - P0‖ ≤ rm (j + 1)
  --> ⊢ (if j < nn then 92.09 - 3 * Kd j else 0) + 4e-3 + 60.59 * SB y + 3 * pkk th P0 y ≤ 92.1 ∧ (if j < nn then cd j else 0) / ‖y - P0‖ ^ 2 + mu ≤ …
  rcases lt_or_ge j nn with k|k
  --> k : j < nn
  · have hi := hi (by omega); have u : rm (j+1) ≤ 3.42 := n3 ▸ rm_le h.r k n1
    --> hi : ‖y - P0‖ ≤ rm (j + 1)
    obtain ⟨a,b,c,-⟩ := tb_in h k lo.le hi
    --> a : pkk th P0 y ≤ Kd j;  b : Ad j ≤ 2250 * rd th P0 0 y - max (pu0 th P0 y) (pu1 th P0 y)
    --> c : pna th P0 y ≤ Nd j
    simp only [k,if_true,SB_z (.inl (hi.trans u))]; refine ⟨by linarith,?_⟩
    --> ⊢ cd j / ‖y - P0‖ ^ 2 + mu ≤ … - (185.6 * SI y + 454 * 0)
    have N : pna th P0 y/‖y-P0‖ ≤ Ni j := by
      unfold Ni; split_ifs with z
      --> z : j = 0  ⊢ pna th P0 y / ‖y - P0‖ ≤ 11.5 * rm (j + 1)
      · have l := xi_lip h y P0
        --> l : ((n2 fun k => xi 0 y k - xi 0 P0 k) + n2 fun k => xi b1 y k - xi b1 P0 k) ≤ 11.5 * ss P0 y
        have Z (b k) : xi b P0 k = 0 := by simp only [xi,gr_eq,Fb,FF_eq]; have := sth; pds [prd sth,th_zero h.t]; /-> this : ContDiff ℝ (↑⊤) th  ⊢ rd th P0 (0 + 1) P0 * (2 * yc P0 k P0) * cs b P0 + 0 * pd (unit k) (cs b) P0 = 0 -/ simp [yc]
        simp only [Z,sub_zero] at l; replace l := (mm_eq sth).ge.trans l
        --> l : pmm th P0 y ≤ 11.5 * ss P0 y
        have : pna th P0 y ≤ pmm th P0 y := by unfold pna pmm; /-> ⊢ -8 * ss P0 y * rd th P0 1 y ^ 2 + 81 * rd th P0 0 y ^ 2 / 25 ≤ 4 * ss P0 y * rd th P0 1 y ^ 2 + 81 * rd th P0 0 y ^ 2 / 25 -/ linarith [mul_nonneg (ss0 P0 y) (sq_nonneg (rd th P0 1 y))]
        rw [ss_eq] at l; rw [div_le_iff₀ r0]; /-> l : pmm th P0 y ≤ 11.5 * ‖y - P0‖ ^ 2  ⊢ pna th P0 y ≤ 11.5 * rm (j + 1) * ‖y - P0‖ -/ nlinarith
      --> z : ¬j = 0  ⊢ pna th P0 y / ‖y - P0‖ ≤ max (Nd j / rm j) (Nd j / rm (j + 1))
      · grw [c,max_comm]; /-> ⊢ Nd j / ‖y - P0‖ ≤ max (Nd j / rm (j + 1)) (Nd j / rm j) -/ exact (btw _ (inv_anti₀ r0 hi) (inv_anti₀ (rm1 h.r (by omega) le) lo.le)).2
    have B := (btw (Bi j) (pow_le_pow_left₀ (rm0 h.r le) lo.le 2) (pow_le_pow_left₀ r0.le hi 2)).1
    --> B : min (Bi j * rm j ^ 2) (Bi j * rm (j + 1) ^ 2) ≤ Bi j * ‖y - P0‖ ^ 2
    have C : cd j ≤ Bi j*‖y-P0‖^2-2026.2*‖y-P0‖-11*(pna th P0 y/‖y-P0‖)+0.0009 := by linarith [h.o.2.1 j k]
    have D : cd j/‖y-P0‖^2 ≤ Bi j-2026.2*(1/‖y-P0‖)-11*(pna th P0 y/‖y-P0‖^3)+0.0009*(1/‖y-P0‖^2) := by grw [C]; apply le_of_eq; /-> ⊢ (Bi j * ‖y - P0‖ ^ 2 - 2026.2 * ‖y - P0‖ - 11 * (pna th P0 y / ‖y - P0‖) + 9e-4) / ‖y - P0‖ ^ 2 = … -/ field_simp
    unfold Bi at D; /-> D : cd j / ‖y - P0‖ ^ 2 ≤ Ad j - mu + 161.2 * onl j - 185.6 * min 2.88 (4 / (4.96 - rm (j + 1)) + 4 / (6.49 - rm (j + 1))) - 2026.2 * (1 / ‖y - P0‖) - 11 * (pna th P0 y / ‖y - P0‖ ^ 3) + 9e-4 * (1 / ‖y - P0‖ ^ 2) -/ linarith [le_min g1 (SI_in hi u)]
  --> k : nn ≤ j
  · have u : 3.42 ≤ rm j := n3 ▸ rm_le h.r k le
    obtain ⟨a,b,c,-⟩ := tb_out h (u.trans lo.le)
    --> a : pkk th P0 y ≤ 10.4976;  b : 2059.24 ≤ 2250 * rd th P0 0 y - max (pu0 th P0 y) (pu1 th P0 y)
    --> c : pna th P0 y ≤ 3.24
    simp only [k.not_gt,if_false,zero_div]; refine ⟨by linarith,?_⟩
    --> ⊢ 0 + mu ≤ 9e-4 * (1 / ‖y - P0‖ ^ 2) + (2250 * rd th P0 0 y - max (pu0 th P0 y) (pu1 th P0 y)) - 2026.2 * (1 / ‖y - P0‖) - 11 * (pna th P0 y / ‖y - P0‖ ^ 3) + 161.2 * ons y - (185.6 * SI y + 454 * SB y)
    have C := (h.o.2.2.1 j (by omega)).resolve_left k.not_gt
    --> C : mu ≤ 2059.24 - 2026.2 / rm j - 11 * (3.24 / rm j ^ 3) + 161.2 * onl j - if rm j < 8.17 then 2.29 * 185.6 + 454 else 2.88 * 185.6
    have p : 0 < rm j := by linarith
    have : pna th P0 y/‖y-P0‖^3 ≤ 3.24/rm j^3 := by gcongr
    have : 2026.2*(1/‖y-P0‖) ≤ 2026.2/rm j := by rw [mul_one_div]; /-> ⊢ 2026.2 / ‖y - P0‖ ≤ 2026.2 / rm j -/ gcongr
    have : 0 ≤ 1/‖y-P0‖^2 := by positivity
    split_ifs at C with l
    --> l : rm j < 8.17
    --> C : mu ≤ 2059.24 - 2026.2 / rm j - 11 * (3.24 / rm j ^ 3) + 161.2 * onl j - (2.29 * 185.6 + 454)
    · linarith
    --> l : ¬rm j < 8.17
    --> C : mu ≤ 2059.24 - 2026.2 / rm j - 11 * (3.24 / rm j ^ 3) + 161.2 * onl j - 2.88 * 185.6
    · rw [SB_z (.inr (by linarith))]; /-> ⊢ 0 + mu ≤ … - (185.6 * SI y + 454 * 0) -/ linarith
theorem oneb (e : Ep) (e1 : e.1 ≤ 1e-8) (r0 : 0 < ‖y-P0‖) (r1 : ∀ q, 0 < ‖y-PP q‖) (v u) :
    wt y*n2 v+(vt y+mu)*u^2 ≤ 92.1*n2 v-k2 (Fb 0) y v u-k2 (Fb b1) y v u+3.24*(∑ p, k1 (et cu e (PP p)) y v u)+(2250*rd th P0 0 y-56.25*pmm th P0 y+161.2*ons y-11*On e y P0-∑ q, On e y (PP q))*u^2 := by
  obtain ⟨a,b⟩ := radb h r0
  --> a : stepf kw P0 y + 4e-3 + 60.59 * SB y + 3 * pkk th P0 y ≤ 92.1
  --> b : stepf cw P0 y / ‖y - P0‖ ^ 2 + mu ≤ 9e-4 * (1 / ‖y - P0‖ ^ 2) + (2250 * rd th P0 0 y - max (pu0 th P0 y) (pu1 th P0 y)) - 2026.2 * (1 / ‖y - P0‖) - 11 * (pna th P0 y / ‖y - P0‖ ^ 3) + 161.2 * ons y - (185.6 * SI y + 454 * SB y)
  have A (p) : 184.2*(1/‖y-PP p‖)-Om e y (PP p)+3.24*(dv (gr (dv (et cu e (PP p)))) y/4)-3.24*(11*fo e y P0 (et cu e (PP p) · y)+∑ q, fo e y (PP q) (et cu e (PP p) · y)) ≤ Vp ‖y-PP p‖+185.6*(1/max (77/50) ‖y-PP p‖)+454*bu ‖y-PP p‖ := by
    have r := r1 p; have a := Om_p h e p r; have b := et_rem (e := e) r; have c := force e y p r0 r1
    --> r : 0 < ‖y - PP p‖
    --> a : -Om e y (PP p) + 3.24 * (rd cu (PP p) 0 y * (-V1 e (PP p) y + V2 e (PP p) y * yc (PP p) 0 y ^ 2)) ≤ (1.4 + 8.4 * bu ‖y - PP p‖) / ‖y - PP p‖
    --> b : dv (gr (dv (et cu e (PP p)))) y / 4 ≤ rd cu (PP p) 0 y * (-V1 e (PP p) y + V2 e (PP p) y * yc (PP p) 0 y ^ 2) + bu ‖y - PP p‖ * (1.13 / ‖y - PP p‖ + 12.4)
    --> c : -((11 * fo e y P0 fun x => et cu e (PP p) x y) + ∑ q, fo e y (PP q) fun x => et cu e (PP p) x y) ≤ bu ‖y - PP p‖ * (1.01 / ‖y - PP p‖ ^ 2 + 0.66 / ‖y - PP p‖ + 2.4)
    generalize ‖y-PP p‖ = s at *
    --> s : ℝ;  r : 0 < s;  a : … ≤ (1.4 + 8.4 * bu s) / s
    --> b : dv (gr (dv (et cu e (PP p)))) y / 4 ≤ … + bu s * (1.13 / s + 12.4)
    --> c : … ≤ bu s * (1.01 / s ^ 2 + 0.66 / s + 2.4)
    --> ⊢ 184.2 * (1 / s) - Om e y (PP p) + … - … ≤ Vp s + 185.6 * (1 / max (77 / 50) s) + 454 * bu s
    have : 1/max (77/50) s = (1-bu s)/s := by
      rcases le_total (77/50) s with k|k
      --> k : 77 / 50 ≤ s
      · simp [bu_out k,k]
      --> k : s ≤ 77 / 50
      · rw [bu_in k,max_eq_left k]; field_simp; /-> ⊢ 50 * s = 77 - (77 - 50 * s) -/ ring
    have z := bu0 s
    --> z : 0 ≤ bu s
    rw [this,Vp]; /-> ⊢ … ≤ bu s * (3.28 / s ^ 2 + 199.9 / s - 406) + 185.6 * ((1 - bu s) / s) + 454 * bu s -/ linear_combination a+3.24*b+3.24*c+0.048*z+0.0076*div_nonneg z (sq_nonneg s)+0.1004*div_nonneg z r.le
  have A := sum_le_sum (s := univ) fun p _ => A p
  --> A : ∑ i, (184.2 * (1 / ‖y - PP i‖) - Om e y (PP i) + 3.24 * (dv (gr (dv (et cu e (PP i)))) y / 4) - 3.24 * ((11 * fo e y P0 fun x => et cu e (PP i) x y) + ∑ q, fo e y (PP q) fun x => et cu e (PP i) x y)) ≤ ∑ i, (Vp ‖y - PP i‖ + 185.6 * (1 / max (77 / 50) ‖y - PP i‖) + 454 * bu ‖y - PP i‖)
  have B := sum_le_sum (s := univ) fun p _ => et_mono e (PP p) y v
  --> B : ∑ i, -2.25 * bu ‖y - PP i‖ * n2 v ≤ ∑ i, ∑ k, ∑ l, pd (unit k) (et cu e (PP i) l) y * v k * v l
  have C := k2_le (P := P0) (y := y) sth v u
  --> C : k2 (FF th P0 0) y v u + k2 (FF th P0 b1) y v u + 56.25 * pmm th P0 y * u ^ 2 ≤ 3 * pkk th P0 y * n2 v + max (pu0 th P0 y) (pu1 th P0 y) * u ^ 2
  have D := Om_na h e e1 r0
  --> D : -Om e y P0 ≤ pna th P0 y / ‖y - P0‖ ^ 3 + 3e-6 * (1 / ‖y - P0‖ ^ 2)
  have E : 0 ≤ 1/‖y-P0‖^2 := by positivity
  have n := n20 v
  --> n : 0 ≤ n2 v
  simp only [sum_add_distrib,sum_sub_distrib,← mul_sum,← sum_mul,k1,On,wt,vt,SB,SI,Fb] at A B a b ⊢
  --> a : stepf kw P0 y + 4e-3 + 60.59 * ∑ p, bu ‖y - PP p‖ + 3 * pkk th P0 y ≤ 92.1
  --> b : stepf cw P0 y / ‖y - P0‖ ^ 2 + mu ≤ … - (185.6 * ∑ p, 1 / max (77 / 50) ‖y - PP p‖ + 454 * ∑ p, bu ‖y - PP p‖)
  --> A : 184.2 * ∑ i, 1 / ‖y - PP i‖ - ∑ x, Om e y (PP x) + 3.24 * ∑ i, dv (gr (dv (et cu e (PP i)))) y / 4 - 3.24 * ((11 * ∑ i, …) + ∑ x, ∑ q, fo e y (PP q) fun x_1 => et cu e (PP x) x_1 y) ≤ ∑ x, Vp ‖y - PP x‖ + 185.6 * ∑ i, 1 / max (77 / 50) ‖y - PP i‖ + 454 * ∑ i, bu ‖y - PP i‖
  --> B : (-2.25 * ∑ i, bu ‖y - PP i‖) * n2 v ≤ ∑ i, ∑ k, ∑ l, pd (unit k) (et cu e (PP i) l) y * v k * v l
  --> ⊢ (long)
  rw [sum_comm] at A
  --> A : … - 3.24 * (… + ∑ y_1, ∑ x, fo e y (PP y_1) fun x_1 => et cu e (PP x) x_1 y) ≤ …  ⊢ (long)
  linear_combination n2 v*a+u^2*(b+A+11*D+0.000067*E)+3.24*B+C

end QM
end
end

-- Module U
def U.Facts : Prop :=
  (∀ «p» : ℕ, «p» < (47 : ℕ) → ((0 : ℝ) < (Numerics.«ha» «p»))) ∧
  (∀ «i» : ℕ, «i» < (9 : ℕ) → ((0 : ℝ) < (Numerics.«hW» «i» «i»))) ∧
  (((∑ «p» ∈ Finset.range (47 : ℕ), (∑ «q» ∈ Finset.range (47 : ℕ), (((Numerics.«hD» «p» «q») + (Numerics.«hD» «p» «q»)) * (Numerics.«hH» «p» «q»)))) + ((∑ «p» ∈ Finset.range (47 : ℕ), (∑ «q» ∈ Finset.range (47 : ℕ), (∑ «r» ∈ Finset.range (47 : ℕ), (∑ «s» ∈ Finset.range (47 : ℕ), ((((((Numerics.«hD» «p» «q») + (Numerics.«hD» «p» «q»)) * ((Numerics.«hD» «r» «s») + (Numerics.«hD» «r» «s»))) - ((Numerics.«hD» «p» «s») * (Numerics.«hD» «q» «r»))) - ((Numerics.«hD» «p» «s») * (Numerics.«hD» «q» «r»))) * (Numerics.«hG» «p» «q» «r» «s»)))))) / (2 : ℝ))) ≤ (-(186.674 : ℝ))) ∧
  True
section
noncomputable section
namespace QM
open Filter Topology Finset
set_option maxHeartbeats 2000000

open Numerics
theorem upperE (h : U.Facts) : system.groundEnergy-nuclearRepulsion nuclei ≤ -186.674 := by
  obtain ⟨a0,w0,e,-⟩ := h
  --> a0 : ∀ p < 47, 0 < ha p;  w0 : ∀ i < 9, 0 < hW i i
  --> e : ∑ p ∈ range 47, ∑ q ∈ range 47, (hD p q + hD p q) * hH p q + (∑ p ∈ range 47, ∑ q ∈ range 47, ∑ r ∈ range 47, ∑ s ∈ range 47, ((hD p q + hD p q) * (hD r s + hD r s) - hD p s * hD q r - hD p s * hD q r) * hG p q r s) / 2 ≤ -186.674
  let X (p) : Space := .toLp 2 fun k => hX p k
  let b (p) := gto (ha p) (X p) 0
  have t (p) (h : p < 47) : Trial (b p) := by have := a0 p h; simp only [b]; /-> this : 0 < ha p  ⊢ Trial (gto (ha p) (X p) 0) -/ fun_prop (disch := assumption)
  have o : Orbitals 9 (combine 47 b hU) := orbitals_of_gramSchmidt t hS hC hW (fun p hp q hq => by rw [gto_overlap (add_pos (a0 p hp) (a0 q hq)),hS,prod_range]; rfl) (fun j _ i _ => by rw [hW]) (fun i p => by rw [hU]) w0
  obtain ⟨s1,s2,s3⟩ := occupy_spec (N := 18) o o rfl
  --> s1 : Trial (occupy 18 9 (combine 47 b hU) (combine 47 b hU))
  --> s2 : Pauli 9 (occupy 18 9 (combine 47 b hU) (combine 47 b hU))
  --> s3 : ∫ (x : Config 18), occupy 18 9 (combine 47 b hU) (combine 47 b hU) x ^ 2 = 1
  rw [sub_le_iff_le_add']
  --> ⊢ system.groundEnergy ≤ nuclearRepulsion nuclei + -186.674
  apply (regular_molecule 18 9 nuclei).groundEnergy_le ((smoothable_pauli 9).admits s1 s2) (by rw [s3]; /-> ⊢ 0 < 1 -/ simp)
  --> ⊢ (molecule 18 9 nuclei).energy (occupy 18 9 (combine 47 b hU) (combine 47 b hU)) ≤ (nuclearRepulsion nuclei + -186.674) * ∫ (x : Config 18), occupy 18 9 (combine 47 b hU) (combine 47 b hU) x ^ 2
  rw [s3,mul_one,← form_self,(elements_molecule 18 9 nuclei).density t (P := hD) (Q := hD) o o rfl (fun _ _ => rfl) (fun _ _ => rfl),add_assoc,add_le_add_iff_left]
  --> ⊢ ∑ p ∈ range 47, ∑ q ∈ range 47, (hD p q + hD p q) * form₁ (fun y => -(List.map (fun n => n.1 / ‖y - n.2‖) nuclei).sum) (b p) (b q) + (∑ p ∈ range 47, ∑ q ∈ range 47, ∑ r ∈ range 47, ∑ s ∈ range 47, ((hD p q + hD p q) * (hD r s + hD r s) - hD p s * hD q r - hD p s * hD q r) * ∫ (y : Space) (z : Space), (b p * b q) y * (b r * b s) z / ‖y - z‖) / 2 ≤ -186.674
  have HS (p q F) : hermiteSum (ha p) (X p) 0 (ha q) (X q) 0 F = hE p q*F 0 := by
    simp [hermiteSum,hE,prod_range_succ,X,mul_assoc,show ![0,0,0] = (0 : Fin 3 → ℕ) by decide]
  have HC (p Y) : hermiteCoulomb 0 p 0 Y = boys 0 (p*(Y 0^2+Y 1^2+Y 2^2)) := by rw [hermiteCoulomb_eq_sum]; unfold qm_gauss_coefficient; simp
  refine le_trans (le_of_eq ?_) e
  --> ⊢ … = ∑ p ∈ range 47, ∑ q ∈ range 47, (hD p q + hD p q) * hH p q + (∑ p ∈ range 47, ∑ q ∈ range 47, ∑ r ∈ range 47, ∑ s ∈ range 47, ((hD p q + hD p q) * (hD r s + hD r s) - hD p s * hD q r - hD p s * hD q r) * hG p q r s) / 2
  refine congrArg₂ (fun a b : ℝ => a+b/2) ?_ ?_ <;> refine sum_congr rfl fun p hp => sum_congr rfl fun q hq => ?_ <;> rw [mem_range] at hp hq <;> have pq := add_pos (a0 p hp) (a0 q hq)
  --> p : ℕ;  hp : p < 47;  q : ℕ;  hq : q < 47;  pq : 0 < ha p + ha q  ⊢ … = (hD p q + hD p q) * hH p q
  · refine congrArg _ ?_
    --> ⊢ form₁ (fun y => -(List.map (fun n => n.1 / ‖y - n.2‖) nuclei).sum) (b p) (b q) = hH p q
    have tp := t p hp; have tq := t q hq
    --> tp : Trial (b p);  tq : Trial (b q)
    simp only [show nuclei = nucleiOf 9 nZ nX from rfl,sum_nucleiOf]
    --> ⊢ form₁ (fun y => -∑ x ∈ range 9, nZ x / ‖y - !₂[nX x 0, nX x 1, nX x 2]‖) (b p) (b q) = hH p q
    rw [form₁_eq (by fun_prop) tp tq,hH,sub_eq_add_neg]
    refine congrArg₂ _ ?_ ?_
    --> ⊢ ∑ k, (∫ (x : Space), pd (unit k) (b p) x * pd (unit k) (b q) x) / 2 = ∑ k ∈ range 3, (∏ j ∈ range 3, if j = k then qm_slopes (ha p) (hX p j) 0 (ha q) (hX q j) 0 else qm_overlap (ha p) (hX p j) 0 (ha q) (hX q j) 0) / 2
    · simp only [b,gto_slopes pq,sum_range,prod_range,Fin.val_inj]; /-> ⊢ ∑ x, (∏ x_1, if x_1 = x then qm_slopes (ha p) ((X p).ofLp x_1) (0 x_1) (ha q) ((X q).ofLp x_1) (0 x_1) else qm_overlap (ha p) ((X p).ofLp x_1) (0 x_1) (ha q) ((X q).ofLp x_1) (0 x_1)) / 2 = ∑ x, (∏ x_1, if x_1 = x then qm_slopes (ha p) (hX p ↑x_1) 0 (ha q) (hX q ↑x_1) 0 else qm_overlap (ha p) (hX p ↑x_1) 0 (ha q) (hX q ↑x_1) 0) / 2 -/ rfl
    --> ⊢ ∫ (x : Space), (-∑ x_1 ∈ range 9, nZ x_1 / ‖x - !₂[nX x_1 0, nX x_1 1, nX x_1 2]‖) * (b p x * b q x) = -∑ a ∈ range 9, nZ a * (2 * Real.pi / (ha p + ha q) * (hE p q * boys 0 ((ha p + ha q) * ∑ k ∈ range 3, (hP p q k - nX a k) ^ 2)))
    simp only [neg_mul,integral_neg,sum_mul]; rw [integral_finsetSum _ fun _ _ => by fun_prop]
    --> ⊢ -∑ i ∈ range 9, ∫ (a : Space), nZ i / ‖a - !₂[nX i 0, nX i 1, nX i 2]‖ * (b p a * b q a) = …
    refine congrArg _ (sum_congr rfl fun a _ => ?_)
    --> a : ℕ;  x✝ : a ∈ range 9
    --> ⊢ ∫ (a_1 : Space), nZ a / ‖a_1 - !₂[nX a 0, nX a 1, nX a 2]‖ * (b p a_1 * b q a_1) = …
    simp only [div_eq_mul_one_div (nZ a),mul_assoc (nZ a),integral_const_mul,b,gto_coulomb pq,HS,HC]
    --> ⊢ nZ a * (2 * Real.pi / (ha p + ha q) * (hE p q * boys 0 ((ha p + ha q) * ((productCentre (ha p) (X p) (ha q) (X q) - !₂[nX a 0, nX a 1, nX a 2]).ofLp 0 ^ 2 + (productCentre (ha p) (X p) (ha q) (X q) - !₂[nX a 0, nX a 1, nX a 2]).ofLp 1 ^ 2 + (productCentre (ha p) (X p) (ha q) (X q) - !₂[nX a 0, nX a 1, nX a 2]).ofLp 2 ^ 2)))) = …
    simp [sum_range_succ,productCentre,hP,X]
  --> p : ℕ;  hp : p < 47;  q : ℕ;  hq : q < 47;  pq : 0 < ha p + ha q
  --> ⊢ ∑ r ∈ range 47, ∑ s ∈ range 47, ((hD p q + hD p q) * (hD r s + hD r s) - hD p s * hD q r - hD p s * hD q r) * ∫ (y : Space) (z : Space), (b p * b q) y * (b r * b s) z / ‖y - z‖ = ∑ r ∈ range 47, ∑ s ∈ range 47, ((hD p q + hD p q) * (hD r s + hD r s) - hD p s * hD q r - hD p s * hD q r) * hG p q r s
  · refine sum_congr rfl fun r hr => sum_congr rfl fun s hs => congrArg _ ?_
    --> r : ℕ;  hr : r ∈ range 47;  s : ℕ;  hs : s ∈ range 47
    --> ⊢ ∫ (y : Space) (z : Space), (b p * b q) y * (b r * b s) z / ‖y - z‖ = hG p q r s
    rw [mem_range] at hr hs
    --> hr : r < 47;  hs : s < 47
    simp only [Pi.mul_apply,b,gto_repulsion pq (add_pos (a0 r hr) (a0 s hs)),HS,add_zero,HC]
    simp [hG,sum_range_succ,productCentre,hP,X]

end QM
end
end

-- Module Z
section
noncomputable section
namespace QM
open Filter Topology Finset
set_option maxHeartbeats 2000000

open Numerics
@[fun_prop] theorem wwt : Weight wt := Slow.weight (by unfold wt bu; /-> ⊢ Slow fun y => stepf kw P0 y + 4e-3 + ∑ p, 53.3 * max 0 (1 - ‖y - PP p‖ / (77 / 50)) -/ fun_prop)
@[fun_prop] theorem wvt : Weight vt := Weight.sub (by fun_prop) (.sum _ fun _ _ => wVp _)
theorem one_pos' (h : Ok) {u : F1} (t : Test u) : 0 ≤ (∫ y, wt y*gradSq u y)+(∫ y, vt y*u y^2)+∑ l ∈ range 3, ∑ m ∈ Icc (-l:ℤ) l, ∑ k ∈ range 2, (∫ y, orb l m k (y-P0)*u y)*∫ y, orb l m k (y-P0)*u y := by
  have a := rad3 h.r t P0; have b := hardy t P0; have c := sum_le_sum (s := univ) fun p _ => bart t (PP p)
  --> a : 0 ≤ (∫ (y : Space), stepf kw P0 y * gradSq u y + stepf cw P0 y / ‖y - P0‖ ^ 2 * u y ^ 2) + ∑ l ∈ range 3, ∑ m ∈ Icc (-↑l) ↑l, ∑ k ∈ range 2, (∫ (y : Space), orb l m k (y - P0) * u y) ^ 2
  --> b : ∫ (x : Space), 1 / ‖x - P0‖ ^ 2 * u x ^ 2 ≤ 4 * ∫ (x : Space), gradSq u x
  --> c : ∑ i, ∫ (y : Space), Vp ‖y - PP i‖ * u y ^ 2 ≤ ∑ i, ∫ (y : Space), 53.3 * bu ‖y - PP i‖ * gradSq u y
  simp only [wt,vt,add_mul,sub_mul,sum_mul,← sq,mul_assoc (0.001:ℝ)]; unfold Vp bu at *
  --> c : ∑ i, ∫ (y : Space), max 0 (1 - ‖y - PP i‖ / (77 / 50)) * (3.28 / ‖y - PP i‖ ^ 2 + 199.9 / ‖y - PP i‖ - 406) * u y ^ 2 ≤ ∑ i, ∫ (y : Space), 53.3 * max 0 (1 - ‖y - PP i‖ / (77 / 50)) * gradSq u y
  --> ⊢ (long)
  isplit at a ⊢; /-> a : 0 ≤ ((∫ (a : Space), stepf kw P0 a * gradSq u a) + ∫ (a : Space), stepf cw P0 a / ‖a - P0‖ ^ 2 * u a ^ 2) + …  ⊢ (long) -/ linarith
variable (h : Ok) {f : Fn}
include h
theorem fill (t : TP f) : 0 ≤ ∑ i, ((∫ x, wt (x i)*gradSqOf i f x)+∫ x, vt (x i)*f x^2)+2*(∑ l ∈ range 3, (2*(l:ℝ)+1)*∑ k ∈ range 2, fcost l k)*∫ x, f x^2 := by
  have R (l m k) : Rapid fun y => orb l m k (y-P0) := (orb_rapid h.r l m k).comp (by fun_prop)
  have A (i) : 0 ≤ (∫ x, wt (x i)*gradSqOf i f x)+(∫ x, vt (x i)*f x^2)+∑ l ∈ range 3, ∑ m ∈ Icc (-l:ℤ) l, ∑ k ∈ range 2, rdm₁ f i (fun y => orb l m k (y-P0)) fun y => orb l m k (y-P0) := by
    simpa using Slice.Lifts.zero.le (((lifts_gradSq t.1 i wwt).add ((Slice.one i).lifts_mean t.1.rapid wvt)).add (.sum (range 3) fun l _ => .sum (Icc (-l:ℤ) l) fun m _ => .sum (range 2) fun k _ => (Slice.one i).lifts_overlaps t.1.rapid (R l m k).weight (R l m k).weight)) fun x => one_pos' h ((Slice.one i).test t.1 x)
  refine (sum_nonneg (s := univ) fun i _ => A i).trans ?_
  --> ⊢ ∑ i, (… + ∑ l ∈ range 3, ∑ m ∈ Icc (-↑l) ↑l, ∑ k ∈ range 2, rdm₁ f i (fun y => orb l m k (y - P0)) fun y => orb l m k (y - P0)) ≤ ∑ i, ((∫ (x : Config 18), wt (x i) * gradSqOf i f x) + ∫ (x : Config 18), vt (x i) * f x ^ 2) + …
  rw [sum_add_distrib,add_le_add_iff_left,sum_comm,mul_sum,sum_mul]; refine sum_le_sum fun l _ => ?_
  --> l : ℕ;  x✝ : l ∈ range 3
  --> ⊢ (∑ x, ∑ m ∈ Icc (-↑l) ↑l, ∑ k ∈ range 2, rdm₁ f x (fun y => orb l m k (y - P0)) fun y => orb l m k (y - P0)) ≤ 2 * ((2 * ↑l + 1) * ∑ k ∈ range 2, fcost l k) * ∫ (x : Config 18), f x ^ 2
  rw [sum_comm]; refine (sum_le_sum (g := fun _ => ∑ k ∈ range 2, fcost l k*(2*∫ x, f x^2)) fun m hm => ?_).trans_eq ?_
  --> m : ℤ;  hm : m ∈ Icc (-↑l) ↑l
  --> ⊢ (∑ x, …) ≤ ∑ k ∈ range 2, fcost l k * (2 * ∫ (x : Config 18), f x ^ 2)
  · rw [sum_comm]; refine sum_le_sum fun k _ => ?_
    --> k : ℕ;  x✝ : k ∈ range 2
    --> ⊢ (∑ x, rdm₁ f x (fun y => orb l m k (y - P0)) fun y => orb l m k (y - P0)) ≤ fcost l k * (2 * ∫ (x : Config 18), f x ^ 2)
    have B (s) := neg_le_neg (spinRdm₁_le s t.2 t.1.rapid (R l m k))
    --> B : ∀ (s : ℕ), -((∫ (y : Space), orb l m k (y - P0) ^ 2) * ∫ (x : Config 18), f x ^ 2) ≤ -spinRdm₁ 9 f s (fun y => orb l m k (y - P0)) fun y => orb l m k (y - P0)
    simp only [spinRdm₁,← sum_neg_distrib] at B
    --> B : ∀ (s : ℕ), … ≤ ∑ x with spin 9 x = s, -rdm₁ f x (fun y => orb l m k (y - P0)) fun y => orb l m k (y - P0)
    have := add_spins (B 0) (B 1)
    --> this : -((∫ (y : Space), orb l m k (y - P0) ^ 2) * ∫ (x : Config 18), f x ^ 2) + -((∫ (y : Space), orb l m k (y - P0) ^ 2) * ∫ (x : Config 18), f x ^ 2) ≤ ∑ i, -rdm₁ f i (fun y => orb l m k (y - P0)) fun y => orb l m k (y - P0)
    rw [sum_neg_distrib,integral_sub_right_eq_self (fun y => orb l m k y^2),orb_sq h.r l m k hm] at this; /-> this : -(fcost l k * ∫ (x : Config 18), f x ^ 2) + -(fcost l k * ∫ (x : Config 18), f x ^ 2) ≤ -∑ x, rdm₁ f x (fun y => orb l m k (y - P0)) fun y => orb l m k (y - P0) -/ linarith
  --> ⊢ ∑ i ∈ Icc (-↑l) ↑l, ∑ k ∈ range 2, fcost l k * (2 * ∫ (x : Config 18), f x ^ 2) = …
  · rw [sum_const,show #(Icc (-l:ℤ) l) = 2*l+1 by simp; omega,← sum_mul]; simp; /-> ⊢ (2 * ↑l + 1) * ((∑ i ∈ range 2, fcost l i) * (2 * ∫ (x : Config 18), f x ^ 2)) = 2 * ((2 * ↑l + 1) * ∑ i ∈ range 2, fcost l i) * ∫ (x : Config 18), f x ^ 2 -/ ring
theorem core (u : U.Facts) (tp : TP f) (e : Ep) (e1 : e.1 ≤ 1e-8) : LB*(∫ x, f x^2) ≤ 184.2*QQ f+(6250/9)*((∫ x, M0 (Fb 0) (cs 0) f x)+∫ x, M0 (Fb b1) (cs b1) f x)-56.25*((∫ x, M0 (Fb 0) (Fb 0) f x)+∫ x, M0 (Fb b1) (Fb b1) f x)-(∫ x, M2 (Fb 0) e f x)-(∫ x, M2 (Fb b1) e f x)+3.24*∑ p, ∫ x, M1 (et cu e (PP p)) e f x := by
  have t := tp.1
  --> t : Test f
  have P : ∀ᵐ x, (∑ i, (wt (x i)*gradSqOf i f x+vt (x i)*f x^2))+(18*mu-80.6*onJ-184.2*EE)*f x^2 ≤ 92.1*(∑ i, ∑ k, pd (unitOf i k) f x^2)+184.2*(VV x*f x^2)+(6250/9)*(M0 (Fb 0) (cs 0) f x+M0 (Fb b1) (cs b1) f x)-56.25*(M0 (Fb 0) (Fb 0) f x+M0 (Fb b1) (Fb b1) f x)-M2 (Fb 0) e f x-M2 (Fb b1) e f x+3.24*∑ p, M1 (et cu e (PP p)) e f x := by
    filter_upwards [ae_ok] with x ⟨a,b,c⟩
    --> x : Config 18;  a : ∀ (i j : Fin 18), i ≠ j → x i ≠ x j;  b : ∀ (i : Fin 18), 0 < ‖x i - P0‖
    --> c : ∀ (i : Fin 18) (p : Fin 8), 0 < ‖x i - PP p‖
    have A := sum_le_sum (s := univ) fun i _ => oneb h e e1 (b i) (c i) (fun k => pd (unitOf i k) f x) (f x)
    have B := sum_le_sum (s := univ) fun i _ => sum_le_sum (s := Iio i) fun j k => pairb h e (norm_sub_pos_iff.2 (a i j (mem_Iio.1 k).ne')) (b i) (b j)
    --> B : ∑ i, ∑ i_1 < i, 161.2 * (zz (ix ‖x i - P0‖) * zz (ix ‖x i_1 - P0‖) * (1 / ‖x i - x i_1‖)) ≤ ∑ i, ∑ i_1 < i, (((184.2 * (1 / ‖x i - x i_1‖) - hs (vv e) (x i - x i_1) fun k => xi 0 (x i) k - xi 0 (x i_1) k) - hs (vv e) (x i - x i_1) fun k => xi b1 (x i) k - xi b1 (x i_1) k) - 3.24 * ∑ p, fo e (x i) (x i_1) fun k => et cu e (PP p) k (x i) - et cu e (PP p) k (x i_1))
    have C := onsa h x a
    --> C : ∑ i, ons (x i) - onJ / 2 ≤ ∑ i, ∑ j < i, zz (ix ‖x i - P0‖) * zz (ix ‖x j - P0‖) * (1 / ‖x i - x j‖)
    have N (a) : n2 a = ∑ k, a k^2 := by rw [n2,Fin.sum_univ_three]
    have D : M0 (Fb 0) (cs 0) f x+M0 (Fb b1) (cs b1) f x = (∑ i, 3.24*rd th P0 0 (x i))*f x^2 := by simp only [M0,bb_SF (smcs _),← ga_eq sth,sum_add_distrib,add_mul,Fb]
    have E : M0 (Fb 0) (Fb 0) f x+M0 (Fb b1) (Fb b1) f x = (∑ i, pmm th P0 (x i))*f x^2 := by simp only [M0,Fb,bb_SF (sFF sth _ _),← mm_eq sth,sum_add_distrib,add_mul,N,sq,gr_eq]
    rw [D,E,VV_eq]; unfold M1 M2 Ve; rw [bb_pot2 (svv e) (sgr (sFb _)),bb_pot2 (svv e) (sgr (sFb _))]
    simp only [bb_pot (svv e)]; unfold On Om fo xi at *
    --> B : … ≤ ∑ i, ∑ i_1 < i, (((184.2 * (1 / ‖x i - x i_1‖) - hs (vv e) (x i - x i_1) fun k => gr (Fb 0) k (x i) - gr (Fb 0) k (x i_1)) - hs (vv e) (x i - x i_1) fun k => gr (Fb b1) k (x i) - gr (Fb b1) k (x i_1)) - 3.24 * ∑ p, ∑ k, (fun k => …) k * pd (unit k) (vv e) (x i - x i_1))
    --> ⊢ (long)
    simp only [pot,tot,KK,gradSqOf,N,add_mul _ _ (f x^2),Fin.sum_univ_eight,sum_add_distrib,sum_sub_distrib,← mul_sum,← sum_mul,sum_const,card_univ,Fintype.card_fin,nsmul_eq_mul,Nat.cast_ofNat] at A B ⊢
    linear_combination A+f x^2*(B+161.2*C)
  have a (b) := (tM0 (sFb b) (smcs b) t); have b (b) := (tM0 (sFb b) (sFb b) t); have c (b) := (tM2 (sFb b) t e); have d (p) := (tM1 (set' scu e (PP p)) t e)
  --> a : ∀ (b : ℝ), Test (M0 (Fb b) (cs b) f);  b : ∀ (b : ℝ), Test (M0 (Fb b) (Fb b) f)
  --> c : ∀ (b : ℝ), Test (M2 (Fb b) e f);  d : ∀ (p : Fin 8), Test (M1 (et cu e (PP p)) e f)
  have i1 (i) : Integrable fun x => wt (x i)*gradSqOf i f x := by fun_prop
  have Q := integral_mono_ae (by fun_prop) (by fun_prop) P
  --> Q : ∫ (x : Config 18), ∑ i, (wt (x i) * gradSqOf i f x + vt (x i) * f x ^ 2) + (18 * mu - 80.6 * onJ - 184.2 * EE) * f x ^ 2 ≤ ∫ (x : Config 18), 92.1 * ∑ i, ∑ k, pd (unitOf i k) f x ^ 2 + 184.2 * (VV x * f x ^ 2) + 6250 / 9 * (M0 (Fb 0) (cs 0) f x + M0 (Fb b1) (cs b1) f x) - 56.25 * (M0 (Fb 0) (Fb 0) f x + M0 (Fb b1) (Fb b1) f x) - M2 (Fb 0) e f x - M2 (Fb b1) e f x + 3.24 * ∑ p, M1 (et cu e (PP p)) e f x
  isplit at Q
  have F := fill h tp; have G := mul_le_mul_of_nonneg_right (upperE u) (sq0 f)
  --> F : 0 ≤ ∑ i, ((∫ (x : Config 18), wt (x i) * gradSqOf i f x) + ∫ (x : Config 18), vt (x i) * f x ^ 2) + (2 * ∑ l ∈ range 3, (2 * ↑l + 1) * ∑ k ∈ range 2, fcost l k) * ∫ (x : Config 18), f x ^ 2
  --> G : (system.groundEnergy - nuclearRepulsion nuclei) * ∫ (x : Config 18), f x ^ 2 ≤ -186.674 * ∫ (x : Config 18), f x ^ 2
  rw [QQ,HH_split t t,KT_self t]; simp only [← sq,DD,LB,EE] at Q ⊢; /-> ⊢ (18 * mu - 2 * ∑ l ∈ range 3, (2 * ↑l + 1) * ∑ k ∈ range 2, fcost l k - 80.6 * onJ + 184.2 * 186.674) * ∫ (x : Config 18), f x ^ 2 ≤ ((184.2 * ((∑ i, ∑ k, ∫ (x : Config 18), pd (unitOf i k) f x ^ 2) / 2 + ∫ (x : Config 18), VV x * f x ^ 2) + … - … - ∫ (x : Config 18), M2 (Fb 0) e f x) - ∫ (x : Config 18), M2 (Fb b1) e f x) + … -/ linarith
theorem niceF (b) : Nice (Fb b) := by
  have t : Test fun y => rd th P0 0 y-1 := ⟨(srd sth _ _).sub contDiff_const,.intro (isCompact_closedBall P0 3.42) fun y k => by
    --> y : Space;  k : y ∉ Metric.closedBall P0 3.42  ⊢ rd th P0 0 y - 1 = 0
    rw [th_out h.t (le_of_lt (by simpa [dist_eq_norm] using k))]; /-> ⊢ (if 0 = 0 then 1 else 0) - 1 = 0 -/ simp⟩
  convert Nice.add ⟨_,0,0,t.mul_smooth (smcs b),rfl⟩ (nice_cs b) using 2; unfold Fb FF; /-> x✝ : Space  ⊢ rd th P0 0 x✝ * cs b x✝ = (rd th P0 0 x✝ - 1) * cs b x✝ + 0 * cs 0 x✝ + 0 * sn 0 x✝ + cs b x✝ -/ ring
theorem lower (u : U.Facts) {L : ℝ} (hl : L < 0.00288^2*LB) : ∀ᶠ f in nearGround system, L ≤ AA f := by
  rw [eventually_nearGround]; by_contra! H
  --> H : ∀ ε > 0, ∃ ψ, system.IsState ψ ∧ system.energy ψ ≤ system.groundEnergy + ε ∧ AA ψ < L  ⊢ False
  choose Ψ s en k using fun n => H _ (rr0 n)
  --> Ψ : ℕ → (Fin 18 → Space) → ℝ;  s : ∀ (n : ℕ), system.IsState (Ψ n)
  --> en : ∀ (n : ℕ), system.energy (Ψ n) ≤ system.groundEnergy + rr n;  k : ∀ (n : ℕ), AA (Ψ n) < L
  obtain ⟨Φ,g,o,l⟩ := good_of s en
  --> Φ : ℕ → Config 18 → ℝ;  g : Good Φ;  o : OO rr fun n x => Φ n x - Ψ n x
  --> l : Tendsto (fun n => ∫ (x : Config 18), Φ n x ^ 2) atTop (𝓝 1)
  obtain ⟨e,e1,N,N0,N1⟩ := pick g.t (fun n => tBB (sgr (sFb 0)) (g.t n)) fun n => tBB (sgr (sFb b1)) (g.t n)
  --> e : ℕ → Ep;  e1 : ∀ (n : ℕ), ↑(e n) ≤ 1e-8;  N : Near e Φ;  N0 : Near e fun n => BB (gr (Fb 0)) (Φ n)
  --> N1 : Near e fun n => BB (gr (Fb b1)) (Φ n)
  choose E a b using fun b => g.resp (niceF h b) (nice_cs b) (fun n => stp (s n)) o 0.00288
  --> E : ℝ → ℕ → ℝ;  a : ∀ (b : ℝ), Tendsto (E b) atTop (𝓝 0)
  --> b : ∀ (b : ℝ) (n : ℕ), (2 * 288e-5 * ∫ (x : Config 18), M0 (Fb b) (cs b) (Φ n) x) - 288e-5 ^ 2 * (2 * QQ (BB (gr (Fb b)) (Φ n)) + 56.25 * ∫ (x : Config 18), M0 (Fb b) (Fb b) (Φ n) x) + E b n ≤ system.response 7.5 fun x => SF (cs b) x * Ψ n x
  have q : Tendsto (fun n => QQ (Φ n)) atTop (𝓝 0) := g.h.lim g.o
  have T := (((((((l.const_mul LB).sub (q.const_mul 184.2)).add (g.m2 (niceF h 0) N N0)).add (g.m2 (niceF h b1) N N1)).sub ((tendsto_finset_sum univ fun p _ => g.m1 N (PP p)).const_mul 3.24)).const_mul (0.00288^2)).add (a 0)).add (a b1)
  obtain ⟨n,hn⟩ := (T.eventually_const_lt (u := L) (by simpa using hl)).exists
  --> n : ℕ
  --> hn : L < 288e-5 ^ 2 * ((LB * ∫ (x : Config 18), Φ n x ^ 2) - 184.2 * QQ (Φ n) + ((∫ (x : Config 18), M2 (Fb 0) (e n) (Φ n) x) - 2 * QQ (BB (gr (Fb 0)) (Φ n))) + ((∫ (x : Config 18), M2 (Fb b1) (e n) (Φ n) x) - 2 * QQ (BB (gr (Fb b1)) (Φ n))) - 3.24 * ∑ c, ∫ (x : Config 18), M1 (et cu (e n) (PP c)) (e n) (Φ n) x) + E 0 n + E b1 n
  have k := k n; unfold AA at k
  --> k : ((system.response 7.5 fun x => SF (cs 0) x * Ψ n x) + system.response 7.5 fun x => SF (cs b1) x * Ψ n x) < L
  linarith [b 0 n,b b1 n,core h u (g.tp n) (e n) (e1 n)]
theorem final (u : U.Facts) {L : ℝ} (hl : L < 0.00288^2*LB) : quantity ∈ Set.Icc L 1.036652 := by
  have : quantity = system.groundValue AA := by unfold quantity AA SF; simp only [cs1]; /-> ⊢ (system.groundValue fun ψ => (system.response 7.5 fun x => (∑ x_1, Real.cos (1.8 * (x x_1).ofLp 0)) * ψ x) + system.response 7.5 fun x => (∑ x_1, Real.sin (1.8 * (x x_1).ofLp 0)) * ψ x) = system.groundValue fun f => (system.response 7.5 fun x => (∑ i, cs 0 (x i)) * f x) + system.response 7.5 fun x => (∑ x_1, sn 0 (x x_1)) * f x -/ simp only [cs,sn,add_zero]
  rw [this,groundValue_eq_liminf]; /-> ⊢ liminf AA (nearGround system) ∈ Set.Icc L 1.036652 -/ exact liminf_mem (lower h u hl) upper

end QM
end
end

-- Module Main
def Main.Facts : Prop :=
  ((0.069492 : ℝ) < (((0.00288 : ℝ) ^ (2 : ℕ)) * (Numerics.«LB»))) ∧
  True
theorem Facts.T (h : _root_.Facts) : T.Facts :=
  ⟨h.1, h.2.1, trivial⟩
theorem Facts.R (h : _root_.Facts) : R.Facts :=
  ⟨h.2.2.1, h.2.2.2.1, h.2.2.2.2.1, h.2.2.2.2.2.1, h.2.2.2.2.2.2.1, h.2.2.2.2.2.2.2.1, trivial⟩
theorem Facts.O (h : _root_.Facts) : O.Facts :=
  ⟨h.2.2.2.2.2.2.2.2.1, h.2.2.2.2.2.2.2.2.2.1, h.2.2.2.2.2.2.2.2.2.2.1, h.2.2.2.2.2.2.2.2.2.2.2.1, h.2.2.2.2.2.2.2.2.2.2.2.2.1, trivial⟩
theorem Facts.U (h : _root_.Facts) : U.Facts :=
  ⟨h.2.2.2.2.2.2.2.2.2.2.2.2.2.1, h.2.2.2.2.2.2.2.2.2.2.2.2.2.2.1, h.2.2.2.2.2.2.2.2.2.2.2.2.2.2.2.1, trivial⟩
theorem Facts.Main (h : _root_.Facts) : Main.Facts :=
  ⟨h.2.2.2.2.2.2.2.2.2.2.2.2.2.2.2.2.1, trivial⟩
section
theorem main : Facts → Claim (0.069492) ∧ ¬Claim (1.0366521) := by
  intro h
  --> h : Facts
  have k := QM.final ⟨h.T,h.R,h.O⟩ h.U h.Main.1
  --> k : quantity ∈ Set.Icc 69492e-6 1.036652
  exact ⟨k.1,fun c => by unfold Claim at c; /-> c : 1.0366521 ≤ quantity  ⊢ False -/ linarith [k.2]⟩
end
```
